# LiHe₂H⁴⁺: inverse square: bounds proved in Lean

## Problem

I want rigorous lower and upper bounds on the electrons' inverse square distance from a nucleus in the ground state of LiHe₂H⁴⁺ in a linear arrangement. That is the mean of Σ 1/rᵢ², where rᵢ is electron i's distance from the lithium nucleus at (0, 0, 1.924), in bohr⁻². The Hamiltonian is the nonrelativistic Coulomb one, with fixed point nuclei, whose positions the Lean file below gives in bohr. If the lowest level is degenerate, I want the least value over its real wave functions.

## Result

The exact value is between 29.86403 and 30.1881501. The bounds differ by 1.1% of the upper one.

## The claim in Lean 4

```lean
import Mathlib

open MeasureTheory

abbrev Space := EuclideanSpace ℝ (Fin 3)

/-- `N` quantum particles: their masses, their potential energy, and a condition on their wave function. -/
structure Particles (N : ℕ) where
  mass : Fin N → ℝ
  potential : (Fin N → Space) → ℝ
  Allowed : ((Fin N → Space) → ℝ) → Prop

def Particles.IsState {N : ℕ} (S : Particles N) (ψ : (Fin N → Space) → ℝ) : Prop :=
  ContDiff ℝ (⊤ : ℕ∞) ψ ∧ HasCompactSupport ψ ∧ S.Allowed ψ ∧ ∫ x, ψ x ^ 2 = 1

noncomputable def kinetic {N : ℕ} (mass : Fin N → ℝ) (ψ : (Fin N → Space) → ℝ)
    (x : Fin N → Space) : ℝ :=
  ∑ i, ∑ k, fderiv ℝ ψ x (Pi.single i (EuclideanSpace.single k 1)) ^ 2 / (2 * mass i)

noncomputable def Particles.energy {N : ℕ} (S : Particles N) (ψ : (Fin N → Space) → ℝ) : ℝ :=
  ∫ x, (kinetic S.mass ψ x + S.potential x * ψ x ^ 2)

noncomputable def Particles.groundEnergy {N : ℕ} (S : Particles N) : ℝ :=
  sInf (S.energy '' {ψ | S.IsState ψ})

/-- The Pauli principle for electrons, of which the first `up` have spin up and the rest spin down. -/
def Pauli {N : ℕ} (up : ℕ) (ψ : (Fin N → Space) → ℝ) : Prop :=
  ∀ i j : Fin N, i ≠ j → (i.val < up ↔ j.val < up) → ∀ x, ψ (x ∘ Equiv.swap i j) = -ψ x

/-- The Coulomb energy of electrons at `x`, among nuclei given as (charge, position). -/
noncomputable def coulomb {N : ℕ} (nuclei : List (ℝ × Space)) (x : Fin N → Space) : ℝ :=
  ∑ i, ((∑ j ∈ Finset.Iio i, 1 / ‖x i - x j‖) - (nuclei.map fun n => n.1 / ‖x i - n.2‖).sum)

/-- The Coulomb repulsion of the nuclei, with each pair counted once. -/
noncomputable def nuclearRepulsion : List (ℝ × Space) → ℝ
  | [] => 0
  | n :: rest => (rest.map fun m => n.1 * m.1 / ‖n.2 - m.2‖).sum + nuclearRepulsion rest

/-- `N` electrons, `up` of them with spin up, among fixed nuclei. -/
noncomputable def molecule (N up : ℕ) (nuclei : List (ℝ × Space)) : Particles N where
  mass _ := 1
  potential x := coulomb nuclei x + nuclearRepulsion nuclei
  Allowed := Pauli up

/-- The same particles, with a further condition on their wave function. -/
def Particles.restrict {N : ℕ} (S : Particles N) (P : ((Fin N → Space) → ℝ) → Prop) : Particles N :=
  { S with Allowed := fun ψ => S.Allowed ψ ∧ P ψ }

/-- The same particles, with `V` added to their potential energy. -/
def Particles.perturb {N : ℕ} (S : Particles N) (V : (Fin N → Space) → ℝ) : Particles N :=
  { S with potential := fun x => S.potential x + V x }

/-- The energy levels, by the min-max principle. They are counted from 0, with multiplicity. -/
noncomputable def Particles.level {N : ℕ} (S : Particles N) (k : ℕ) : ℝ :=
  sInf {E | ∃ ψ : Fin (k + 1) → (Fin N → Space) → ℝ, ∀ c : Fin (k + 1) → ℝ, ∑ a, c a ^ 2 = 1 →
    S.IsState (∑ a, c a • ψ a) ∧ S.energy (∑ a, c a • ψ a) ≤ E}

noncomputable def mean {N : ℕ} (f ψ : (Fin N → Space) → ℝ) : ℝ :=
  ∫ x, f x * ψ x ^ 2

/-- The value of `A` in the ground state, or its least value if there are several: the lower limit of
`A ψ` as the energy of `ψ` tends to the lowest. -/
noncomputable def Particles.groundValue {N : ℕ} (S : Particles N) (A : ((Fin N → Space) → ℝ) → ℝ) : ℝ :=
  sSup {a | ∃ ε > 0, ∀ ψ, S.IsState ψ → S.energy ψ ≤ S.groundEnergy + ε → a ≤ A ψ}

noncomputable def nuclei : List (ℝ × Space) :=
  [(3, !₂[0, 0, 1.924]), (2, !₂[0, 0, 0.253]), (2, !₂[0, 0, -1.352]),
   (1, !₂[0, 0, -3.573])]

noncomputable def quantity : ℝ :=
  (molecule 4 2 nuclei).groundValue (mean fun x => ∑ i, 1 / ‖x i - !₂[0, 0, 1.924]‖ ^ 2)

def Claim (bound : ℝ) : Prop :=
  bound ≤ quantity
```

## Numerical facts

These assertions were checked in ball arithmetic. The proof assumes them, as the proposition `Facts` about exact real numbers, with their definitions in the namespace `Numerics`. A body of `...` stands for an array in the certificate.

```python
# Basis: type t has the factor Re or Im (x+iy)^m, m=(t+1)//2, times Gaussians on the axis.
def nb(i0: Nat) -> Nat: ...
def npr(i0: Nat) -> Nat: ...
def no(i0: Nat) -> Nat: ...
def al(i0: Nat, i1: Nat) -> Real: ...
def zc(i0: Nat, i1: Nat) -> Real: ...
def nr(i0: Nat, i1: Nat) -> Real: ...
NB=nb(0)
NP=npr(0)
NO=no(0)
def Rz(a: Nat) -> Real:
    return 1.924 if a==0 else 0.253 if a==1 else -1.352 if a==2 else -3.573
def Zn(a: Nat) -> Real:
    return 3 if a==0 else 2 if a==1 else 2 if a==2 else 1
def mt(t: Nat) -> Nat:
    return (t+1)//2
@table(40)
def mo(i: Nat) -> Real:
    return 1 if i==0 else 0 if i==1 else real(i-1)*mo(i-2)
@table(20,20)
def cb(n: Nat, j: Nat) -> Real:
    return choose(n,j)
@table(20,20)
def cs(n: Nat, j: Nat) -> Real:
    return (-1)**j*choose(n,j)
@table(13,7)
def Yc(t: Nat, i: Nat) -> Real:
    return (-1)**(i//2)*choose(mt(t),i) if i%2==(1 if 0<t and t%2==0 else 0) else 0
def an(t: Nat, u: Nat) -> Real:
    return sum(Yc(t,i)*Yc(u,j)*(mo(mt(t)-i+(mt(u)-j))*mo(i+j)) for i in range(mt(t)+1) for j in range(mt(u)+1))
@table(7)
def am(m: Nat) -> Real:
    return an(2*m,2*m)
assert all(an(t,u)==(am(mt(t)) if t==u else 0) for t in range(13) for u in range(13))
assert all(npr(m)<=nb(m) and all(0<al(m,i) for i in range(nb(m))) for m in range(7))
def Fu(n: Nat, T: Real, F: Real, e: Real) -> Real:
    return F if n==0 else (real(2*n-1)*Fu(n-1,T,F,e)-e)/(2*T)
def Fb(n: Nat, T: Real, F: Real, e: Real) -> Real:
    return F if n==0 else Fu(n,T,F,e) if real(n*n*n)<10000*T else boys(n,T)
spi=sqrt(pi)
def Fz(T: Real) -> Real:
    s=sqrt(T)
    return spi/(2*s)*erf(s) if 0.000001<T else boys(0,T)
def Bk(k: Nat, n: Nat, p: Real, T: Real, F: Real, e: Real) -> Real:
    return 2*p*e*boys(n,-T) if k==0 else 2*sqrt(p)/spi*sum(cs(n,j)*Fb(j,T,F,e) for j in range(n+1)) if k==1 else 1
def Jr(k: Nat, n: Nat, l: Nat, p: Real, P: Real, F: Real, e: Real) -> Real:
    return sum(0 if j%2==1 else cb(l,j)*mo(j)*(1/(2*p))**(n+j//2)*P**(l-j)*Bk(k,n+j//2+(l-j),p,p*P**2,F,e) for j in range(l+1)) if k<3 else real(2*n+2)*Jr(k-2,n+1,l,p,P,F,e)+Jr(k-2,n,l+2,p,P,F,e)
def Kp(a: Real, y: Real, b: Real, z: Real) -> Real:
    return exp(-(a*b/(a+b)*(y-z)**2))*sqrt(pi/(a+b))**3
# Atoms times r: 0 is r(T+2.42)b, 1 is r b, 2 is b, 3 is b/r. Each is b/r times a sum of qc r^qk z^ql.
def qn(t: Nat) -> Nat:
    return 3 if t==0 else 1
def qk(t: Nat, s: Nat) -> Nat:
    return (4 if s==2 else 2) if t==0 else 3-t
def ql(s: Nat) -> Nat:
    return s%2
def qc(t: Nat, s: Nat, m: Nat, a: Real, z: Real) -> Real:
    return ((2*real(m)+3)*a+2.42-2*a**2*z**2 if s==0 else 4*a**2*z if s==1 else -2*a**2) if t==0 else 1
def Gf(m: Nat, a: Nat, t: Nat, i: Nat, u: Nat, j: Nat) -> Real:
    y=zc(m,i)-Rz(a)
    z=zc(m,j)-Rz(a)
    p=al(m,i)+al(m,j)
    P=(al(m,i)*y+al(m,j)*z)/p
    F=Fz(p*P**2)
    e=exp(-(p*P**2))
    return nr(m,i)*nr(m,j)*am(m)*Kp(al(m,i),y,al(m,j),z)*sum(qc(t,s,m,al(m,i),y)*qc(u,r,m,al(m,j),z)*Jr(qk(t,s)+qk(u,r),m,ql(s)+ql(r),p,P,F,e) for s in range(qn(t)) for r in range(qn(u)))
def gu(a: Nat, t: Nat, u: Nat) -> Nat:
    return 1 if a==0 or (t%2==0 and u%2==0) or t+u==5 else 0
@table(4,4,NB,4,NB)
def G0(a: Nat, t: Nat, i: Nat, u: Nat, j: Nat) -> Real:
    return Gf(0,a,t,i,u,j) if j<=i and gu(a,t,u)==1 else 0
@table(6,4,4,nb(1),4,nb(1))
def G1(m: Nat, a: Nat, t: Nat, i: Nat, u: Nat, j: Nat) -> Real:
    return Gf(m+1,a,t,i,u,j) if j<=i and gu(a,t,u)==1 and i<nb(m+1) else 0
def Gh(m: Nat, a: Nat, t: Nat, i: Nat, u: Nat, j: Nat) -> Real:
    return (G0(a,t,i,u,j) if m==0 else G1(m-1,a,t,i,u,j)) if gu(a,t,u)==1 else Gf(m,a,t,i,u,j)
def GG(m: Nat, a: Nat, t: Nat, i: Nat, u: Nat, j: Nat) -> Real:
    return Gh(m,a,t,i,u,j) if j<=i else Gh(m,a,u,j,t,i)
#CUT1
# Orthonormal orbitals
def ty(i0: Nat) -> Nat: ...
def lc(i0: Nat) -> Nat: ...
def oi(i0: Nat, i1: Nat) -> Nat: ...
def sM() -> Nat: ...
def sS() -> Nat: ...
def C0(i0: Nat, i1: Nat, i2: Nat) -> Real: ...
M=sM()
S=sS()
assert S<=M and 0<M
assert all(ty(a)<13 and lc(a)<no(mt(ty(a))) and oi(ty(a),lc(a))==a for a in range(M))
assert all(oi(t,i)<M and ty(oi(t,i))==t and lc(oi(t,i))==i for t in range(13) for i in range(no(mt(t))))
@table(7,NO,NO)
def S0(m: Nat, u: Nat, v: Nat) -> Real:
    return sum(C0(m,u,i)*GG(m,0,2,i,2,j)*C0(m,v,j) for i in range(npr(m)) for j in range(npr(m)))
@table(7,NO,NO)
def GS(m: Nat, u: Nat, v: Nat) -> Real:
    return (1 if u==v else 0)-sum((sum(S0(m,u,j)*GS(m,k,j) for j in range(no(m)))/sum(S0(m,k,j)*GS(m,k,j) for j in range(no(m))))*GS(m,k,v) for k in range(u)) if u<no(m) else 0
@table(7,NO)
def GN(m: Nat, u: Nat) -> Real:
    return sum(S0(m,u,j)*GS(m,u,j) for j in range(no(m)))
assert all(0<GN(m,u) for m in range(7) for u in range(no(m)))
@table(7,NO,NB)
def Co(m: Nat, u: Nat, i: Nat) -> Real:
    return sum(GS(m,u,v)/sqrt(GN(m,u))*C0(m,v,i) for v in range(no(m))) if i<npr(m) and u<no(m) else 0
# One-electron inequalities, for the cases k=0,1 (singlet bounds) and k=2 (triplet gap)
def ng(i0: Nat, i1: Nat) -> Nat: ...
def nz0() -> Nat: ...
def lam(i0: Nat) -> Real: ...
def wh(i0: Nat, i1: Nat) -> Real: ...
def St(i0: Nat, i1: Nat, i2: Nat, i3: Nat, i4: Nat) -> Real: ...
def Ph(i0: Nat, i1: Nat, i2: Nat, i3: Nat) -> Real: ...
def Ch(i0: Nat, i1: Nat, i2: Nat, i3: Nat, i4: Nat) -> Real: ...
def Lp(i0: Nat, i1: Nat, i2: Nat, i3: Nat) -> Real: ...
def Lg(i0: Nat, i1: Nat, i2: Nat, i3: Nat, i4: Nat) -> Real: ...
def Qm(i0: Nat, i1: Nat, i2: Nat, i3: Nat) -> Real: ...
def nh(k: Nat) -> Nat:
    return 7 if k==1 else 5
@table(3,4)
def th(k: Nat, a: Nat) -> Real:
    return Zn(a)/((real(nh(k))+1)*2.2)
def nz(k: Nat, m: Nat) -> Nat:
    return 2*no(m)+4*ng(k,m)
NZ=nz0()
NG=ng(1,0)
assert all((140 if k==1 else 55)<=sum(ng(k,mt(t)) for t in range(13)) and all(0<wh(k,a) for a in range(4)) and lam(k)<=wh(k,0) and sum(th(k,a)+8*wh(k,a) for a in range(4))-8*lam(k)<=1 for k in range(3))
@table(3,7,4,NG,NB)
def Bs(k: Nat, m: Nat, a: Nat, u: Nat, i: Nat) -> Real:
    return sum(St(k,m,a,u,j)*(th(k,a)*GG(m,0,0,j,3,i)-Zn(a)*GG(m,a,2,j,3,i)) for j in range(nb(m))) if i<nb(m) else 0
@table(7,NO,NB)
def Ps(m: Nat, u: Nat, i: Nat) -> Real:
    return sum(Co(m,u,j)*GG(m,0,2,j,2,i) for j in range(nb(m))) if i<nb(m) else 0
assert all(psd(ng(k,m),lambda u,v:-sum(Bs(k,m,a,u,i)*St(k,m,a,v,i) for i in range(nb(m)))-(1 if u==v else 0)) for k in range(3) for m in range(7) for a in range(4))
def Gc(m: Nat, j: Nat, i: Nat) -> Real:
    return Co(m,j-no(m),i) if no(m)<=j and j<2*no(m) else 0
def Ga(k: Nat, m: Nat, j: Nat, a: Nat, i: Nat) -> Real:
    return sum(Lg(k,m,j,a,u)*St(k,m,a,u,i) for u in range(ng(k,m)))
def cg(k: Nat, m: Nat, j: Nat, a: Nat, t: Nat, i: Nat) -> Real:
    return (Ch(k,m,j,a,i)+(Ph(k,m,j,i)+Gc(m,j,i)-sum(Ch(k,m,j,b,i)+th(k,b)*Ga(k,m,j,b,i) for b in range(4)) if a==0 else 0)) if t==0 else (-sum(Lp(k,m,j,u)*Co(m,u,i) for u in range(no(m))) if a==0 else 0) if t==1 else -Zn(a)*(Ph(k,m,j,i)+Gc(m,j,i)-Ga(k,m,j,a,i)) if t==2 else (lam(k)*Ph(k,m,j,i) if a==0 else 0)
@table(3,7,NZ,4,4,NB)
def cf(k: Nat, m: Nat, j: Nat, a: Nat, t: Nat, i: Nat) -> Real:
    return cg(k,m,j,a,t,i) if j<nz(k,m) and i<nb(m) else 0
@table(3,7,NZ,4,4,NB)
def cG(k: Nat, m: Nat, j: Nat, a: Nat, t: Nat, i: Nat) -> Real:
    return sum(0 if 0<a and u%2==1 else sum(cf(k,m,j,a,u,l)*GG(m,a,u,l,t,i) for l in range(nb(m))) for u in range(4)) if j<nz(k,m) and i<nb(m) and not (0<a and t%2==1) else 0
@table(7,NB,NB)
def Hm(m: Nat, i: Nat, j: Nat) -> Real:
    return GG(m,0,0,i,3,j)-sum(Zn(a)*GG(m,a,2,i,3,j) for a in range(4)) if i<nb(m) and j<nb(m) else 0
@table(3,7,NZ,NB)
def HP(k: Nat, m: Nat, j: Nat, i: Nat) -> Real:
    return sum((Ph(k,m,j,l)+2*Gc(m,j,l))*Hm(m,l,i)+lam(k)*Ph(k,m,j,l)*GG(m,0,3,l,3,i) for l in range(nb(m))) if j<nz(k,m) and i<nb(m) else 0
@table(3,7,NZ,NO)
def dp(k: Nat, m: Nat, j: Nat, u: Nat) -> Real:
    return real(1 if j==u else 0)-(1 if j==no(m)+u else 0)-sum(Ps(m,u,i)*Ph(k,m,j,i) for i in range(nb(m)))
@table(3,7,NZ,4,NG)
def dg(k: Nat, m: Nat, j: Nat, a: Nat, u: Nat) -> Real:
    return (1 if j==2*no(m)+(4*u+a) else 0)-sum(Bs(k,m,a,u,i)*Ph(k,m,j,i) for i in range(nb(m)))
def Mx(k: Nat, m: Nat, j: Nat, l: Nat) -> Real:
    return sum(HP(k,m,j,i)*Ph(k,m,l,i) for i in range(nb(m)))+2*sum(Lp(k,m,j,u)*dp(k,m,l,u) for u in range(no(m)))+sum((2*Lg(k,m,j,a,u)-dg(k,m,j,a,u))*dg(k,m,l,a,u) for a in range(4) for u in range(ng(k,m)))-sum(1/wh(k,a)*sum(cG(k,m,j,a,t,i)*cf(k,m,l,a,t,i) for t in range(4) for i in range(nb(m))) for a in range(4))
assert all(psd(nz(k,m),lambda j,l:Mx(k,m,j,l)-(Qm(k,m,j,l) if j<2*no(m) and l<2*no(m) else 0)) for k in range(3) for m in range(7))
@table(3,2,2,M,M)
def Qg(k: Nat, s: Nat, r: Nat, a: Nat, b: Nat) -> Real:
    return Qm(k,mt(ty(a)),s*no(mt(ty(a)))+lc(a),r*no(mt(ty(a)))+lc(b)) if ty(a)==ty(b) else 0
#CUT2
# Two-electron integrals of 1/r (k=0) and r (k=1). A function is t*128+i, and a pair is x*1152+y.
@table(9,9,9,9)
def w1(a: Nat, b: Nat, i: Nat, j: Nat) -> Real:
    return cb(a,i)*cb(b,j)*mo(a-i+(b-j))*mo(i+j)
@table(9,9,9,9,9,9)
def w2(a: Nat, b: Nat, c: Nat, d: Nat, I: Nat, J: Nat) -> Real:
    return sum(w1(a,b,i,j)*w1(c,d,k,l) if i+k==I and j+l==J else 0 for i in range(a+1) for j in range(b+1) for k in range(c+1) for l in range(d+1))
@table(9,9,9,9,9,9)
def ag(t: Nat, u: Nat, v: Nat, w: Nat, I: Nat, J: Nat) -> Real:
    return sum(Yc(t,i)*Yc(u,j)*Yc(v,k)*Yc(w,l)*w2(mt(t)-i+(mt(u)-j),mt(v)-k+(mt(w)-l),i+j,k+l,I,J) for i in range(mt(t)+1) for j in range(mt(u)+1) for k in range(mt(v)+1) for l in range(mt(w)+1))
@table(9,9,9,9)
def az(t: Nat, u: Nat, v: Nat, w: Nat) -> Nat:
    return 0 if sum(abs(ag(t,u,v,w,I,J)) for I in range(mt(t)+mt(u)+1) for J in range(mt(v)+mt(w)+1))==0 else 1
assert all(ty(a)<9 for a in range(M)) and all(npr(m)<=128 and no(m)<=128 for m in range(7))
def xa(x: Nat) -> Real:
    return al(mt(x//128),x%128)
def xz(x: Nat) -> Real:
    return zc(mt(x//128),x%128)
def xn(x: Nat) -> Real:
    return nr(mt(x//128),x%128)
@table(1152,1152)
def pK(x: Nat, y: Nat) -> Real:
    return xn(x)*xn(y)*Kp(xa(x),xz(x),xa(y),xz(y))
@table(1152,1152)
def pP(x: Nat, y: Nat) -> Real:
    return (xa(x)*xz(x)+xa(y)*xz(y))/(xa(x)+xa(y))
def Ec(k: Nat, t: Nat, u: Nat, v: Nat, w: Nat, p: Real, q: Real, P: Real) -> Real:
    d=mt(t)+mt(u)
    c=mt(v)+mt(w)
    s=1/(p+q)
    r=p*q*s
    T=r*P**2
    F=Fz(T)
    e=exp(-T)
    h=1/(2*r)
    @table((d+c)//2+2*k+1)
    def Ft(n: Nat) -> Real:
        return Fb(n,T,F,e)
    @table((d+c)//2+2*k+1)
    def Bt(n: Nat) -> Real:
        return sum(cs(n,j)*Ft(j) for j in range(n+1))
    @table(d+c+1)
    def Jt(n: Nat) -> Real:
        return (s/2)**((d+c-n)//2)*h**(n//2)*(Bt(n//2) if k==0 else real(2*(n//2)+3)*h*Bt(n//2+1)+P**2*Bt(n//2+2)) if n%2==0 else 0
    @table(c+1)
    def Pt(n: Nat) -> Real:
        return (-p*s)**n
    return 2*sqrt(r)/spi*sum((q*s)**I*sum(0 if (I+J)%2==1 else ag(t,u,v,w,I,J)*Pt(J)*Jt(I+J) for J in range(c+1)) for I in range(d+1))
def f0(k: Nat, a: Nat, b: Nat, c: Nat, d: Nat) -> Real:
    return pK(a,b)*pK(c,d)*Ec(k,a//128,b//128,c//128,d//128,xa(a)+xa(b),xa(c)+xa(d),pP(a,b)-pP(c,d))
# Caches: any layout is sound, because a lookup recomputes unless the position decodes to its arguments.
def msz(i0: Nat) -> Nat: ...
def mrow(i0: Nat, i1: Nat, i2: Nat) -> Nat: ...
def mloc(i0: Nat) -> Nat: ...
def moff(i0: Nat) -> Nat: ...
def mx(i0: Nat) -> Nat: ...
def mcl(i0: Nat) -> Nat: ...
def mco(i0: Nat, i1: Nat) -> Nat: ...
def mls(i0: Nat) -> Nat: ...
def rfind(r: Nat, p: Nat, n: Nat) -> Nat:
    return r if n==0 else rfind(r+1,p,n-1) if moff(r+1)<=p else r
def mst(i0: Nat) -> Nat: ...
def mlb(i0: Nat) -> Nat: ...
def enc(s: Nat, k: Nat, a: Nat, b: Nat, c: Nat, d: Nat) -> Nat:
    r=mrow(2*s+k,a,b)
    return moff(r)+mloc(mcl(r)+mrow(10+s,c,d))-mst(s)
def dec(s: Nat, p: Nat) -> Nat:
    r=rfind(mco(s,p//64),p+mst(s),64)
    return mx(r)*4194304+mls(mlb(r)+(p+mst(s)-moff(r)))
@table(msz(0))
def t0(p: Nat) -> Real:
    x=dec(0,p)
    return f0(x//17592186044416,x//8589934592%2048,x//4194304%2048,x//2048%2048,x%2048)
def m0(k: Nat, a: Nat, b: Nat, c: Nat, d: Nat) -> Real:
    p=enc(0,k,a,b,c,d)
    x=dec(0,p)
    return t0(p) if x//17592186044416==k and x//8589934592%2048==a and x//4194304%2048==b and x//2048%2048==c and x%2048==d else f0(k,a,b,c,d)
def g0(k: Nat, a: Nat, b: Nat, c: Nat, d: Nat) -> Real:
    return m0(k,a,b,c,d) if c*2048+d<=a*2048+b else m0(k,c,d,a,b)
def f1(k: Nat, a: Nat, b: Nat, c: Nat, d: Nat) -> Real:
    return sum(Co(mt(d//128),d%128,i)*g0(k,a,b,max(c,d//128*128+i),min(c,d//128*128+i)) for i in range(npr(mt(d//128))))
@table(msz(1))
def t1(p: Nat) -> Real:
    x=dec(1,p)
    return f1(x//17592186044416,x//8589934592%2048,x//4194304%2048,x//2048%2048,x%2048)
def m1(k: Nat, a: Nat, b: Nat, c: Nat, d: Nat) -> Real:
    p=enc(1,k,a,b,c,d)
    x=dec(1,p)
    return t1(p) if x//17592186044416==k and x//8589934592%2048==a and x//4194304%2048==b and x//2048%2048==c and x%2048==d else f1(k,a,b,c,d)
def f2(k: Nat, a: Nat, b: Nat, c: Nat, d: Nat) -> Real:
    return sum(Co(mt(c//128),c%128,i)*m1(k,a,b,c//128*128+i,d) for i in range(npr(mt(c//128))))
@table(msz(2))
def t2(p: Nat) -> Real:
    x=dec(2,p)
    return f2(x//17592186044416,x//8589934592%2048,x//4194304%2048,x//2048%2048,x%2048)
def m2(k: Nat, a: Nat, b: Nat, c: Nat, d: Nat) -> Real:
    p=enc(2,k,a,b,c,d)
    x=dec(2,p)
    return t2(p) if x//17592186044416==k and x//8589934592%2048==a and x//4194304%2048==b and x//2048%2048==c and x%2048==d else f2(k,a,b,c,d)
def f3(k: Nat, a: Nat, b: Nat, c: Nat, d: Nat) -> Real:
    return sum(Co(mt(b//128),b%128,i)*m2(k,max(a,b//128*128+i),min(a,b//128*128+i),c,d) for i in range(npr(mt(b//128))))
@table(msz(3))
def t3(p: Nat) -> Real:
    x=dec(3,p)
    return f3(x//17592186044416,x//8589934592%2048,x//4194304%2048,x//2048%2048,x%2048)
def m3(k: Nat, a: Nat, b: Nat, c: Nat, d: Nat) -> Real:
    p=enc(3,k,a,b,c,d)
    x=dec(3,p)
    return t3(p) if x//17592186044416==k and x//8589934592%2048==a and x//4194304%2048==b and x//2048%2048==c and x%2048==d else f3(k,a,b,c,d)
def f4(k: Nat, a: Nat, b: Nat, c: Nat, d: Nat) -> Real:
    return sum(Co(mt(a//128),a%128,i)*m3(k,a//128*128+i,b,c,d) for i in range(npr(mt(a//128))))
@table(msz(4))
def t4(p: Nat) -> Real:
    x=dec(4,p)
    return f4(x//17592186044416,x//8589934592%2048,x//4194304%2048,x//2048%2048,x%2048)
def m4(k: Nat, a: Nat, b: Nat, c: Nat, d: Nat) -> Real:
    p=enc(4,k,a,b,c,d)
    x=dec(4,p)
    return t4(p) if x//17592186044416==k and x//8589934592%2048==a and x//4194304%2048==b and x//2048%2048==c and x%2048==d else f4(k,a,b,c,d)
def g4(k: Nat, a: Nat, b: Nat, c: Nat, d: Nat) -> Real:
    return m4(k,a,b,c,d) if c*2048+d<=a*2048+b else m4(k,c,d,a,b)
def h4(k: Nat, a: Nat, b: Nat, c: Nat, d: Nat) -> Real:
    return g4(k,max(a,b),min(a,b),max(c,d),min(c,d))
def tm(i0: Nat, i1: Nat, i2: Nat, i3: Nat, i4: Nat) -> Nat: ...
def ts(i0: Nat, i1: Nat, i2: Nat, i3: Nat) -> Real: ...
assert all(az(t,u,v,w)==0 or (mt(tm(t,u,v,w,0))==mt(t) and mt(tm(t,u,v,w,1))==mt(u) and mt(tm(t,u,v,w,2))==mt(v) and mt(tm(t,u,v,w,3))==mt(w) and all(ag(t,u,v,w,I,J)==ts(t,u,v,w)*ag(tm(t,u,v,w,0),tm(t,u,v,w,1),tm(t,u,v,w,2),tm(t,u,v,w,3),I,J) for I in range(mt(t)+mt(u)+1) for J in range(mt(v)+mt(w)+1))) for t in range(9) for u in range(9) for v in range(9) for w in range(9))
def h5(k: Nat, t: Nat, u: Nat, v: Nat, w: Nat, a: Nat, b: Nat, c: Nat, d: Nat) -> Real:
    return 0 if az(t,u,v,w)==0 else ts(t,u,v,w)*h4(k,tm(t,u,v,w,0)*128+lc(a),tm(t,u,v,w,1)*128+lc(b),tm(t,u,v,w,2)*128+lc(c),tm(t,u,v,w,3)*128+lc(d))
def ER(k: Nat, a: Nat, b: Nat, c: Nat, d: Nat) -> Real:
    return h5(k,ty(a),ty(c),ty(b),ty(d),a,c,b,d)
def RR(a: Nat, b: Nat, c: Nat, d: Nat) -> Real:
    return ER(1,a,b,c,d)+0.000000001 if a==c and b==d else ER(1,a,b,c,d)
#CUT3
# Sparse tensors, by fibres in the first index. 4k: y, 4k+1: zeta, 4k+2+o: u (k<2). 8: X. 9: the trial state. 10: empty.
def fl(i0: Nat) -> Nat: ...
def fx(i0: Nat) -> Nat: ...
def fv(i0: Nat) -> Real: ...
def fs(i0: Nat) -> Real: ...
def Dg(i0: Nat, i1: Nat) -> Real: ...
def gm(i0: Nat, i1: Nat) -> Real: ...
def h0(i0: Nat, i1: Nat, i2: Nat) -> Real: ...
def alp(i0: Nat) -> Real: ...
def nu(i0: Nat) -> Real: ...
def Cl(i0: Nat) -> Real: ...
def om(i0: Nat) -> Real: ...
def Eup() -> Real: ...
@table(10*M*M*M+1)
def fo(f: Nat) -> Nat:
    return 0 if f==0 else fo(f-1)+fl(f-1)
def fi(s: Nat, b: Nat, c: Nat, d: Nat) -> Nat:
    return ((s*M+b)*M+c)*M+d
def ln(s: Nat, b: Nat, c: Nat, d: Nat) -> Nat:
    return fl(fi(s,b,c,d)) if b<M and c<M and d<M else 0
def ix(s: Nat, b: Nat, c: Nat, d: Nat, i: Nat) -> Nat:
    return fx(fo(fi(s,b,c,d))+i)%M
def vl(s: Nat, b: Nat, c: Nat, d: Nat, i: Nat) -> Real:
    return fv(fo(fi(s,b,c,d))+i)*fs(s)
def gt(s: Nat, a: Nat, b: Nat, c: Nat, d: Nat) -> Real:
    return sum(vl(s,b,c,d,i) if ix(s,b,c,d,i)==a else 0 for i in range(ln(s,b,c,d)))
assert all(not (s==0 or s==1 or s==4 or s==5 or s==9) or (ln(s,b,c,d)==0 or all(gt(s,b,ix(s,b,c,d,i),c,d)==-gt(s,ix(s,b,c,d,i),b,c,d) and gt(s,c,d,ix(s,b,c,d,i),b)==gt(s,ix(s,b,c,d,i),b,c,d) for i in range(ln(s,b,c,d)))) for b in range(M) for s in range(10) for c in range(M) for d in range(M))
def dt(s: Nat, r: Nat) -> Real:
    return sum(vl(s,b,c,d,i)*gt(r,ix(s,b,c,d,i),b,c,d) for b in range(M) for c in range(M) for d in range(M) for i in range(ln(s,b,c,d)))
def ob(k: Nat, p: Nat, q: Nat, s: Nat, r: Nat) -> Real:
    return sum(vl(s,b,c,d,i)*sum(vl(r,b,c,d,j)*Qg(k,p,q,ix(s,b,c,d,i),ix(r,b,c,d,j)) for j in range(ln(r,b,c,d))) for b in range(M) for c in range(M) for d in range(M) for i in range(ln(s,b,c,d)))
def sw(o: Nat, b: Nat, c: Nat) -> Nat:
    return b if o==0 else c
def KK(k: Nat, a: Nat, b: Nat, c: Nat, d: Nat) -> Real:
    return ER(0,a,b,c,d) if k==0 else RR(a,b,c,d)
def kv(k: Nat, s: Nat, o: Nat, c: Nat, d: Nat, a: Nat, b: Nat) -> Real:
    return sum(vl(s,sw(o,e,c),sw(o,c,e),d,i)*KK(k,a,b,ix(s,sw(o,e,c),sw(o,c,e),d,i),e) for e in range(M) for i in range(ln(s,sw(o,e,c),sw(o,c,e),d)))
def tb(k: Nat, s: Nat, o: Nat) -> Real:
    return sum(sum(vl(s,sw(o,b,c),sw(o,c,b),d,i)*kv(k,s,o,c,d,ix(s,sw(o,b,c),sw(o,c,b),d,i),b) for c in range(M) for d in range(M) for i in range(ln(s,sw(o,b,c),sw(o,c,b),d))) for b in range(M))
@table(S,S,M,M)
def Xd(p: Nat, q: Nat, a: Nat, b: Nat) -> Real:
    return gt(8,a,b,p,q)
@table(S,S,M,M)
def RX(p: Nat, q: Nat, a: Nat, b: Nat) -> Real:
    return kv(1,8,0,p,q,a,b)
@table(2,2,M,M,S,S)
def Ux(k: Nat, o: Nat, c: Nat, d: Nat, p: Nat, q: Nat) -> Real:
    return sum(sum(vl(4*k,sw(o,b,c),sw(o,c,b),d,i)*Xd(p,q,ix(4*k,sw(o,b,c),sw(o,c,b),d,i),b) for i in range(ln(4*k,sw(o,b,c),sw(o,c,b),d)))-sum(vl(4*k+2+o,sw(o,b,c),sw(o,c,b),d,i)*RX(p,q,ix(4*k+2+o,sw(o,b,c),sw(o,c,b),d,i),b) for i in range(ln(4*k+2+o,sw(o,b,c),sw(o,c,b),d))) if 0<ln(4*k,sw(o,b,c),sw(o,c,b),d)+ln(4*k+2+o,sw(o,b,c),sw(o,c,b),d) else 0 for b in range(M))
def Dv(k: Nat, a: Nat) -> Real:
    return Dg(k,a) if S<=a and a<M else 0
@table(3,M,M)
def Di(k: Nat, a: Nat, b: Nat) -> Real:
    return 0 if a<S and b<S else 3/(Dv(k,a)+Dv(k,b))
@table(3,S,S,S,S)
def ke(k: Nat, p: Nat, q: Nat, r: Nat, s: Nat) -> Real:
    return 2*Xd(r,s,p,q)-sum(vl(8,b,p,q,i)*(RX(r,s,ix(8,b,p,q,i),b)+Di(k,ix(8,b,p,q,i),b)*Xd(r,s,ix(8,b,p,q,i),b)) for b in range(M) for i in range(ln(8,b,p,q)))
assert all(all(0<Dg(k,a) and 0<gm(k,a) for a in range(M)) and psd(M,lambda a,b:Qg(k,0,0,a,b)-(h0(k,a,b) if a<S and b<S else 0)-(Dv(k,a)+gm(k,a) if a==b else 0)) for k in range(3))
# The gap, sector by sector
def hi(i0: Nat) -> Nat: ...
def lo(i0: Nat) -> Nat: ...
def tr(n: Nat) -> Nat:
    return n*(n-1)//2
assert tr(S)<M and all(hi(tr(a)+b)==a and lo(tr(a)+b)==b for a in range(M) for b in range(a))
def K1(k: Nat, a: Nat, e: Nat) -> Real:
    return h0(k,a,e)+(om(k) if a==e else 0)
def K2(k: Nat, a: Nat, b: Nat, e: Nat, f: Nat) -> Real:
    return ke(k,a,b,e,f)+(K1(k,a,e) if b==f else 0)+(h0(k,b,f) if a==e else 0)
def K3(k: Nat, a: Nat, b: Nat, c: Nat, e: Nat, f: Nat, g: Nat) -> Real:
    return (K2(k,a,b,e,f) if c==g else 0)+(ke(k,a,c,e,g) if b==f else 0)+(ke(k,b,c,f,g)+(h0(k,c,g) if b==f else 0) if a==e else 0)
def K3o(k: Nat, o: Nat, a: Nat, b: Nat, c: Nat, e: Nat, f: Nat, g: Nat) -> Real:
    return K3(k,a,b,c,e,f,g) if o==0 else K3(k,c,a,b,g,e,f)
def K3a(k: Nat, o: Nat, a: Nat, b: Nat, c: Nat, j: Nat) -> Real:
    return K3o(k,o,a,b,c,hi(j//S),lo(j//S),j%S)-K3o(k,o,a,b,c,lo(j//S),hi(j//S),j%S)
assert all(0<=om(k) and psd(S,lambda a,e:K1(k,a,e)) and psd(S*S,lambda i,j:K2(k,i//S,i%S,j//S,j%S)) and all(psd(tr(S)*S,lambda i,j:K3a(k,o,hi(i//S),lo(i//S),i%S,j)-K3a(k,o,lo(i//S),hi(i//S),i%S,j)) for o in range(2)) for k in range(3))
@table(3)
def sg(k: Nat) -> Real:
    return -1 if k==2 else 1
def K4(k: Nat, a: Nat, b: Nat, c: Nat, d: Nat, e: Nat, f: Nat, g: Nat, h: Nat) -> Real:
    return ((2*ke(k,a,b,e,f)+(4*h0(k,a,e)+(om(k) if a==e else 0) if b==f else 0) if c==g else 0)+(4*ke(k,a,c,e,g) if b==f else 0)) if d==h else 0
def K4a(k: Nat, a: Nat, b: Nat, c: Nat, d: Nat, P: Nat, Q: Nat) -> Real:
    return K4(k,a,b,c,d,hi(P),lo(P),hi(Q),lo(Q))-K4(k,a,b,c,d,lo(P),hi(P),hi(Q),lo(Q))-(K4(k,a,b,c,d,hi(P),lo(P),lo(Q),hi(Q))-K4(k,a,b,c,d,lo(P),hi(P),lo(Q),hi(Q))) if d==hi(Q) or d==lo(Q) else 0
def K4b(k: Nat, a: Nat, b: Nat, c: Nat, d: Nat, j: Nat) -> Real:
    return K4a(k,a,b,c,d,hi(j)-1,lo(j))+sg(k)*K4a(k,a,b,c,d,lo(j),hi(j)-1)
def K4c(k: Nat, P: Nat, Q: Nat, j: Nat) -> Real:
    return K4b(k,hi(P),lo(P),hi(Q),lo(Q),j)-K4b(k,lo(P),hi(P),hi(Q),lo(Q),j)-(K4b(k,hi(P),lo(P),lo(Q),hi(Q),j)-K4b(k,lo(P),hi(P),lo(Q),hi(Q),j))
@table(3,tr(tr(S)+1))
def yl(k: Nat, i: Nat) -> Real:
    return 8*gt(4*k,hi(hi(i)-1),lo(hi(i)-1),hi(lo(i)),lo(lo(i)))
assert all(psd(tr(tr(S)+1),lambda i,j:K4c(k,hi(i)-1,lo(i),j)+sg(k)*K4c(k,lo(i),hi(i)-1,j)+((1 if hi(i)-1==lo(i) and i==j else 0) if k==2 else Cl(k)*(yl(k,i)*yl(k,j)))) for k in range(3))
# The residual, and the final inequalities
Eu=Eup()
@table(2,M,M,M)
def rz(k: Nat, b: Nat, c: Nat, d: Nat) -> Nat:
    return ln(4*k,b,c,d)+ln(4*k+1,b,c,d)+ln(4*k+2,b,c,d)+ln(4*k+3,b,c,d)
@table(2,M,M)
def Qa(k: Nat, a: Nat, e: Nat) -> Real:
    return 2*(Qg(k,0,0,a,e)+Qg(k,0,0,e,a))+(nu(k) if a==e else 0)
@table(2,M,M)
def Qb(k: Nat, a: Nat, e: Nat) -> Real:
    return 2*(Qg(k,0,1,a,e)+Qg(k,1,0,e,a))+(alp(k) if a==e else 0)
def r1(k: Nat, a: Nat, b: Nat, c: Nat, d: Nat) -> Real:
    return sum(vl(4*k,b,c,d,i)*Qa(k,a,ix(4*k,b,c,d,i)) for i in range(ln(4*k,b,c,d)))+sum(vl(4*k+1,b,c,d,i)*Qb(k,a,ix(4*k+1,b,c,d,i)) for i in range(ln(4*k+1,b,c,d)))+2*gt(4*k+2,a,b,c,d)+4*gt(4*k+3,a,b,c,d) if 0<rz(k,b,c,d) else 0
def r2(k: Nat, a: Nat, b: Nat, c: Nat, d: Nat) -> Real:
    return r1(k,a,b,c,d)+(2*Ux(k,0,c,d,a,b) if b<S else 0)+(4*Ux(k,1,b,d,a,c) if c<S else 0) if a<S else r1(k,a,b,c,d)
def r3(k: Nat, P: Nat, Q: Nat) -> Real:
    return r2(k,hi(P),lo(P),hi(Q),lo(Q))-r2(k,lo(P),hi(P),hi(Q),lo(Q))-(r2(k,hi(P),lo(P),lo(Q),hi(Q))-r2(k,lo(P),hi(P),lo(Q),hi(Q)))
def rs(k: Nat) -> Real:
    return sum((r3(k,P,Q)+r3(k,Q,P))**2/(8*(gm(k,hi(P))+gm(k,lo(P))+gm(k,hi(Q))+gm(k,lo(Q)))) for P in range(tr(M)) for Q in range(P+1))
def ys(k: Nat) -> Real:
    return sum(gt(4*k,a,b,c,d)**2 for a in range(S) for b in range(S) for c in range(S) for d in range(S))
def ez(k: Nat, s: Nat) -> Real:
    return 4*ob(k,1,1,s,s)-2*tb(0,s,0)-4*tb(0,s,1)
def k0(k: Nat) -> Real:
    return 4*(ob(k,0,0,4*k,4*k)+ob(k,0,1,4*k,4*k+1)+ob(k,1,0,4*k+1,4*k))+ez(k,4*k+1)+2*(2*dt(4*k+2,4*k)-tb(1,4*k+2,0))+4*(2*dt(4*k+3,4*k)-tb(1,4*k+3,1))+(-9.68-Eu-alp(k))*dt(4*k,4*k)+2*alp(k)*dt(4*k,4*k+1)+(9.68+Eu-alp(k))*dt(4*k+1,4*k+1)
assert lam(2)==0 and om(2)+0.001<=-9.68-Eu and 0<dt(9,9) and 0<=show(ez(2,9)+(9.68+Eu)*dt(9,9))
assert all(0<=Cl(k) and om(k)+Cl(k)*(dt(4*k,4*k)-ys(k))<=-9.68-Eu-alp(k) and dt(4*k+1,4*k+1)<=dt(4*k,4*k) and dt(4*k,4*k+1)<dt(4*k,4*k) and show(rs(k))<=show(k0(k)) for k in range(2))
assert 0<lam(0) and lam(1)<0 and 29.86403*lam(0)<=alp(0) and 30.18815*lam(1)<=alp(1)
```

The certificate's arrays, by value or by size: nb = [588, 428, 379, 323, 305, 204, 204]; npr = [74, 31, 19, 11, 6, 0, 0]; no = [44, 25, 15, 9, 5, 0, 0]; al: 7 × 588; zc: 7 × 588; nr: 7 × 588; tm: 9 × 9 × 9 × 9 × 5; ts: 9 × 9 × 9 × 9; msz = [33712498, 46775934, 23879622, 21046586, 8640834]; mrow: 15 × 1152 × 1152; mloc: 6675750; moff: 121571; mx: 121570; mcl: 121570; mco: 5 × 730874; mls: 323220; mst = [0, 33712498, 80488432, 104368054, 125414640, 134055474]; mlb: 121570; ty: 152; lc: 152; sM = 152; sS = 14; oi: 13 × 44; C0: 7 × 44 × 588; ng = [[15, 10, 6, 3, 1, 0, 0], [28, 21, 15, 10, 6, 3, 1], [15, 10, 6, 3, 1, 0, 0]]; nz0 = 200; lam = [0.0705, -0.0538, 0.0]; wh: 3 × 4; St: 3 × 7 × 4 × 28 × 588; Ph: 3 × 7 × 200 × 588; Ch: 3 × 7 × 200 × 4 × 588; Lp: 3 × 7 × 200 × 44; Lg: 3 × 7 × 200 × 4 × 28; Qm: 3 × 7 × 88 × 88; fl: 35118080; fx: 4132170; fv: 4132170; fs = [1.0, 1.0, 1.0, 1.0, 1.0, 0.9999974063709431, 1.0, 1.0, 1.0, 1.0]; hi: 11476; lo: 11476; Eup = -18.969; alp = [2.105414376768289, -1.6241220650712522]; nu = [7.196887648524337, 10.927042439479358]; Cl = [1.1500000000000006, 1.0000000000000004]; om = [7.1742216687496265, 10.90950902928844, 9.287]; gm: 3 × 152; Dg: 3 × 152; h0: 3 × 14 × 14.

The calls to `show` printed:

```text
[0.003614221484296263485971619 +/- 1.41e-24]
[0.002087944961493497275207403 +/- 3.45e-21]
[0.002919819341854210818111887 +/- 7.17e-21]
[0.001600101277279314775558345 +/- 7.12e-21]
[0.001959231481534690367075663 +/- 6.19e-20]
```

## Proof

Comments that start with `-->` or `/->` are Lean's own output: what is new in the first goal and its hypotheses before the next tactic, apart from very long entries. In them, … is a subterm that hasn't changed since that goal or hypothesis was last shown.

```lean
open MeasureTheory Finset Real Function Filter Topology noncomputable section set_option maxHeartbeats 1000000 namespace Z
section
section
variable {E : Type} [NormedAddCommGroup E] {f g : E → ℝ}
@[fun_prop] def Dec (f : E → ℝ) : Prop := Continuous f ∧ ∃ C c : ℝ, 0 ≤ C ∧ 0 < c ∧ ∀ x, |f x| ≤ C * exp (-c*‖x‖)
@[fun_prop] def Tm (f : E → ℝ) : Prop := Continuous f ∧ ∀ c : ℝ, 0 < c → ∃ C, 0 ≤ C ∧ ∀ x, |f x| ≤ C * exp (c*‖x‖)
lemma Dec.zero : Dec (fun _ : E => 0) := ⟨continuous_const,0,1,by simp⟩
lemma Dec.add (h : Dec f) (k : Dec g) : Dec fun x => f x + g x := by
  obtain ⟨h,C,c,hC,hc,H⟩ := h; obtain ⟨k,D,d,hD,hd,K⟩ := k
  --> h : Continuous[PseudoMetricSpace.toUniformSpace.toTopologicalSpace, _] f;  C c : ℝ;  hC : 0 ≤ C
  --> hc : 0 < c;  H : ∀ (x : E), |f x| ≤ C * rexp (-c * ‖x‖)
  --> k : Continuous[PseudoMetricSpace.toUniformSpace.toTopologicalSpace, _] g;  D d : ℝ;  hD : 0 ≤ D
  --> hd : 0 < d;  K : ∀ (x : E), |g x| ≤ D * rexp (-d * ‖x‖)
  refine ⟨h.add k,C+D,min c d,by positivity,by positivity,fun x => ?_⟩
  --> x : E  ⊢ |(fun x => f x + g x) x| ≤ (C + D) * rexp (-min c d * ‖x‖)
  grw [abs_add_le,H,K,add_mul]; /-> ⊢ C * rexp (-c * ‖x‖) + D * rexp (-d * ‖x‖) ≤ C * rexp (-min c d * ‖x‖) + D * rexp (-min c d * ‖x‖) -/ gcongr <;> simp
lemma Tm.mulD (k : Tm g) (h : Dec f) : Dec fun x => g x * f x := by
  obtain ⟨h,C,c,hC,hc,H⟩ := h; obtain ⟨D,hD,K⟩ := k.2 (c/2) (by positivity)
  --> h : Continuous[PseudoMetricSpace.toUniformSpace.toTopologicalSpace, _] f;  C c : ℝ;  hC : 0 ≤ C
  --> hc : 0 < c;  H : ∀ (x : E), |f x| ≤ C * rexp (-c * ‖x‖);  D : ℝ;  hD : 0 ≤ D
  --> K : ∀ (x : E), |g x| ≤ D * rexp (c / 2 * ‖x‖)
  refine ⟨k.1.mul h,D*C,c/2,by positivity,by positivity,fun x => ?_⟩
  --> x : E  ⊢ |(fun x => g x * f x) x| ≤ D * C * rexp (-(c / 2) * ‖x‖)
  grw [abs_mul,H,K,mul_mul_mul_comm,←exp_add]; apply le_of_eq; congr 2; /-> ⊢ c / 2 * ‖x‖ + -c * ‖x‖ = -(c / 2) * ‖x‖ -/ ring
lemma Tm.lin (h : Continuous f) (a b : ℝ) (H : ∀ x, |f x| ≤ a*‖x‖+b) : Tm f := by
  refine ⟨h,fun c hc => ⟨|a|/c+|b|,by positivity,fun x => (H x).trans ?_⟩⟩
  --> c : ℝ;  hc : 0 < c;  x : E  ⊢ a * ‖x‖ + b ≤ (|a| / c + |b|) * rexp (c * ‖x‖)
  rw [add_mul]; apply add_le_add
  --> ⊢ a * ‖x‖ ≤ |a| / c * rexp (c * ‖x‖)
  · calc _ ≤ |a| *‖x‖ := by gcongr; /-> ⊢ a ≤ |a| -/ exact le_abs_self _
      _ = |a|/c*(c*‖x‖) := by field_simp
      _ ≤ _ := by gcongr; /-> ⊢ c * ‖x‖ ≤ rexp (c * ‖x‖) -/ linarith [add_one_le_exp (c*‖x‖)]
  --> ⊢ b ≤ |b| * rexp (c * ‖x‖)
  · exact (le_abs_self _).trans (le_mul_of_one_le_right (abs_nonneg _) (one_le_exp (by positivity)))
@[fun_prop] lemma Tm.const (a : ℝ) : Tm fun _ : E => a := .lin continuous_const 0 |a| (by simp)
@[fun_prop] lemma Tm.add (h : Tm f) (k : Tm g) : Tm fun x => f x + g x := by
  refine ⟨h.1.add k.1,fun c hc => ?_⟩
  --> c : ℝ;  hc : 0 < c  ⊢ ∃ C, 0 ≤ C ∧ ∀ (x : E), |(fun x => f x + g x) x| ≤ C * rexp (c * ‖x‖)
  obtain ⟨C,hC,H⟩ := h.2 c hc; obtain ⟨D,hD,K⟩ := k.2 c hc
  --> C : ℝ;  hC : 0 ≤ C;  H : ∀ (x : E), |f x| ≤ C * rexp (c * ‖x‖);  D : ℝ;  hD : 0 ≤ D
  --> K : ∀ (x : E), |g x| ≤ D * rexp (c * ‖x‖)
  exact ⟨C+D,by positivity,fun x => by grw [abs_add_le,H,K,add_mul]⟩
@[fun_prop] lemma Tm.mul (h : Tm f) (k : Tm g) : Tm fun x => f x * g x := by
  refine ⟨h.1.mul k.1,fun c hc => ?_⟩
  --> c : ℝ;  hc : 0 < c  ⊢ ∃ C, 0 ≤ C ∧ ∀ (x : E), |(fun x => f x * g x) x| ≤ C * rexp (c * ‖x‖)
  obtain ⟨C,hC,H⟩ := h.2 (c/2) (by positivity); obtain ⟨D,hD,K⟩ := k.2 (c/2) (by positivity)
  --> C : ℝ;  hC : 0 ≤ C;  H : ∀ (x : E), |f x| ≤ C * rexp (c / 2 * ‖x‖);  D : ℝ;  hD : 0 ≤ D
  --> K : ∀ (x : E), |g x| ≤ D * rexp (c / 2 * ‖x‖)
  refine ⟨C*D,by positivity,fun x => ?_⟩
  --> x : E  ⊢ |(fun x => f x * g x) x| ≤ C * D * rexp (c * ‖x‖)
  grw [abs_mul,H,K,mul_mul_mul_comm,←exp_add]; apply le_of_eq; congr 2; /-> ⊢ c / 2 * ‖x‖ + c / 2 * ‖x‖ = c * ‖x‖ -/ ring
@[fun_prop] lemma Tm.sub (h : Tm f) (k : Tm g) : Tm fun x => f x - g x := by
  simpa [sub_eq_add_neg] using h.add ((Tm.const (-1)).mul k)
@[fun_prop] lemma Tm.pow (h : Tm f) (n : ℕ) : Tm fun x => f x^n := by
  induction n with
  | zero => simpa using Tm.const 1
  | succ n i => exact i.mul h
@[fun_prop] lemma Tm.sum {ι} (s : Finset ι) {f : ι → E → ℝ} (h : ∀ i, Tm (f i)) : Tm fun x => ∑ i ∈ s, f i x := by
  classical
  induction s using Finset.induction with
  --> ⊢ Tm fun x => ∑ i ∈ ∅, f i x
  | empty => simpa using Tm.const 0
  --> a : ι;  n : a ∉ s;  i : Tm fun x => ∑ i ∈ s, f i x  ⊢ Tm fun x => ∑ i ∈ insert a s, f i x
  | insert a s n i => simpa [n] using (h a).add i
lemma Tm.dist (a : E) : Tm fun x => ‖x-a‖ := .lin (by fun_prop) 1 ‖a‖ (by simp [norm_sub_le])
lemma Tm.norm : Tm fun x : E => ‖x‖ := by simpa using Tm.dist (0:E)
lemma Tm.co (i : Fin 3) : Tm fun x : Space => x i := .lin (by fun_prop) 1 0 (fun x => by simpa using PiLp.norm_apply_le x i)
lemma Dec.bd (h : Dec f) : ∃ C, ∀ x, |f x| ≤ C := …  -- left out, as it's much like another proof
lemma Dec.tm (h : Dec f) : Tm f := by
  obtain ⟨C,H⟩ := h.bd; /-> C : ℝ;  H : ∀ (x : E), |f x| ≤ C -/ exact .lin h.1 0 C (by simpa)
lemma Dec.mul (h : Dec f) (k : Dec g) : Dec fun x => f x * g x := h.tm.mulD k
lemma Dec.comp {F : Type} [NormedAddCommGroup F] (h : Dec f) {u : F → E} (hu : Continuous u) (b : ℝ) (H : ∀ x, ‖x‖ ≤ ‖u x‖+b) : Dec fun x => f (u x) := by
  obtain ⟨h,C,c,hC,hc,K⟩ := h
  --> h : Continuous[PseudoMetricSpace.toUniformSpace.toTopologicalSpace, _] f;  C c : ℝ;  hC : 0 ≤ C
  --> hc : 0 < c;  K : ∀ (x : E), |f x| ≤ C * rexp (-c * ‖x‖)
  refine ⟨h.comp hu,C*exp (c*b),c,by positivity,hc,fun x => ?_⟩
  --> x : F  ⊢ |(fun x => f (u x)) x| ≤ C * rexp (c * b) * rexp (-c * ‖x‖)
  grw [K,mul_assoc,←exp_add]; gcongr; /-> ⊢ -c * ‖u x‖ ≤ c * b + -c * ‖x‖ -/ nlinarith [H x]
lemma Dec.ex {c : ℝ} (h : 0<c) : Dec fun x : E => exp (-c*‖x‖) := ⟨by fun_prop,1,c,by simp [h]⟩
lemma Dec.ga {c : ℝ} (h : 0<c) (a : E) : Dec fun x : E => exp (-c*‖x-a‖^2) := by
  have : Dec fun x : E => exp (-c*‖x‖^2) := ⟨by fun_prop,exp c,2*c,by positivity,by positivity,fun x => by
    --> x : E  ⊢ |(fun x => rexp (-c * ‖x‖ ^ 2)) x| ≤ rexp c * rexp (-(2 * c) * ‖x‖)
    rw [abs_exp,←exp_add]; gcongr; /-> ⊢ -c * ‖x‖ ^ 2 ≤ c + -(2 * c) * ‖x‖ -/ nlinarith [sq_nonneg (‖x‖-1)]⟩
  exact this.comp (u:=fun x => x-a) (by fun_prop) ‖a‖ fun x => norm_le_norm_sub_add _ _
lemma Dec.cs (h : Continuous f) (k : HasCompactSupport f) : Dec f := …  -- left out, as it's much like another proof
lemma Dec.two {F G : Type} [NormedAddCommGroup F] [NormedAddCommGroup G] {g : F → ℝ} (h : Dec f) (k : Dec g) {u : G → E} {v : G → F} (hu : Continuous u) (hv : Continuous v) (N : ∀ x, ‖x‖ ≤ ‖u x‖+‖v x‖) : Dec fun x => f (u x)*g (v x) := by
  obtain ⟨h,C,c,hC,hc,H⟩ := h; obtain ⟨k,D,d,hD,hd,K⟩ := k
  --> h : Continuous[PseudoMetricSpace.toUniformSpace.toTopologicalSpace, _] f;  C c : ℝ;  hC : 0 ≤ C
  --> hc : 0 < c;  H : ∀ (x : E), |f x| ≤ C * rexp (-c * ‖x‖)
  --> k : Continuous[PseudoMetricSpace.toUniformSpace.toTopologicalSpace, _] g;  D d : ℝ;  hD : 0 ≤ D
  --> hd : 0 < d;  K : ∀ (x : F), |g x| ≤ D * rexp (-d * ‖x‖)
  refine ⟨by fun_prop,C*D,min c d,by positivity,by positivity,fun x => ?_⟩
  --> x : G  ⊢ |(fun x => f (u x) * g (v x)) x| ≤ C * D * rexp (-min c d * ‖x‖)
  grw [abs_mul,H,K,mul_mul_mul_comm,←exp_add]; gcongr
  --> ⊢ -c * ‖u x‖ + -d * ‖v x‖ ≤ -min c d * ‖x‖
  nlinarith [N x,lt_min hc hd,min_le_left c d,min_le_right c d,norm_nonneg (u x),norm_nonneg (v x)]
lemma Dec.pr (h : Dec f) (k : Dec g) : Dec fun x : E×E => f x.1*g x.2 := h.two k continuous_fst continuous_snd (by simp [Prod.norm_def])
def DS (E : Type) [NormedAddCommGroup E] : Submodule ℝ (E → ℝ) where
  carrier := {f | Dec f}
  add_mem' := Dec.add
  zero_mem' := Dec.zero
  smul_mem' c _ h := (Tm.const c).mulD h
lemma dd (f : DS E) : Dec f.1 := f.2
variable [NormedSpace ℝ E]
def dv (v : E) (f : E → ℝ) (x : E) := fderiv ℝ f x v
def Nice (f : E → ℝ) := ContDiff ℝ (⊤:ℕ∞) f ∧ Dec f ∧ ∀ v, Dec (dv v f)
lemma Nice.df (h : Nice f) : Differentiable ℝ f := h.1.differentiable (by simp)
lemma dv_add (h : Nice f) (k : Nice g) (v) : dv v (f+g) = dv v f+dv v g := by
  ext x; /-> x : E  ⊢ dv v (f + g) x = (dv v f + dv v g) x -/ simp [dv,fderiv_add (h.df x) (k.df x)]
lemma dv_smul (h : Nice f) (c : ℝ) (v) : dv v (c • f) = c • dv v f := by
  ext x; /-> x : E  ⊢ dv v (c • f) x = (c • dv v f) x -/ simp [dv,fderiv_const_smul (h.df x)]
def NS (E : Type) [NormedAddCommGroup E] [NormedSpace ℝ E] : Submodule ℝ (E → ℝ) where
  carrier := {f | Nice f}
  add_mem' h k := ⟨h.1.add k.1,h.2.1.add k.2.1,fun v => by rw [dv_add h k]; /-> ⊢ Dec (dv v a✝ + dv v b✝) -/ exact (h.2.2 v).add (k.2.2 v)⟩
  zero_mem' := ⟨contDiff_const,Dec.zero,fun v => by unfold dv; /-> ⊢ Dec fun x => (fderiv ℝ 0 x) v -/ simpa using Dec.zero⟩
  smul_mem' c _ h := ⟨h.1.const_smul c,(Tm.const c).mulD h.2.1,fun v => by rw [dv_smul h]; /-> ⊢ Dec (c • dv v x✝) -/ exact (Tm.const c).mulD (h.2.2 v)⟩
lemma nn (f : NS E) : Nice f.1 := f.2
def io : NS E →ₗ[ℝ] DS E := ⟨⟨fun f => ⟨f.1,f.2.2.1⟩,fun _ _ => rfl⟩,fun _ _ => rfl⟩
def de (v : E) : NS E →ₗ[ℝ] DS E := ⟨⟨fun f => ⟨dv v f.1,f.2.2.2 v⟩,fun f g => Subtype.ext (dv_add f.2 g.2 v)⟩,fun c f => Subtype.ext (dv_smul f.2 c v)⟩
@[simp] lemma io_v (f : NS E) : (io f).1 = f.1 := rfl
@[simp] lemma de_v (v) (f : NS E) : (de v f).1 = dv v f.1 := rfl
def LD (v x : E) (f : E → ℝ) (d : ℝ) := HasDerivAt (fun t : ℝ => f (x+t•v)) d 0
lemma ld (h : Differentiable ℝ f) (v x) : LD v x f (dv v f x) := (h x).hasFDerivAt.hasLineDerivAt v
variable {v x : E} {a b : ℝ}
lemma LD.dv (h : LD v x f a) (k : Differentiable ℝ f) : dv v f x = a := HasDerivAt.unique (ld k v x) h
lemma LD.to (h : LD v x f a) (k : a=b) : LD v x f b := k ▸ h
lemma LD.mul (h : LD v x f a) (k : LD v x g b) : LD v x (fun x => f x*g x) (a*g x+f x*b) := by
  simpa [LD] using HasDerivAt.fun_mul h k
lemma LD.add (h : LD v x f a) (k : LD v x g b) : LD v x (fun x => f x+g x) (a+b) := HasDerivAt.add h k
lemma LD.sub (h : LD v x f a) (k : LD v x g b) : LD v x (fun x => f x-g x) (a-b) := HasDerivAt.sub h k
lemma LD.const (c : ℝ) : LD v x (fun _ => c) 0 := hasDerivAt_const _ _
lemma LD.cm (h : LD v x f a) (c : ℝ) : LD v x (fun x => c*f x) (c*a) := HasDerivAt.const_mul c h
lemma LD.comp (h : LD v x f a) {F : ℝ → ℝ} (k : HasDerivAt F b (f x)) : LD v x (fun x => F (f x)) (b*a) :=
  HasDerivAt.comp_of_eq (0:ℝ) k h (by simp)
lemma Nice.cs (h : ContDiff ℝ (⊤:ℕ∞) f) (k : HasCompactSupport f) : Nice f :=
  ⟨h,.cs h.continuous k,fun v => .cs ((h.continuous_fderiv (by simp)).clm_apply continuous_const) (k.fderiv_apply ℝ v)⟩
end
section
variable {E : Type} [NormedAddCommGroup E] [MeasureSpace E] {w : E → ℝ}
def Wt (w : E → ℝ) := ∀ f, Dec f → Integrable fun x => w x*f x
lemma Wt.i (h : Wt w) (f g : DS E) : Integrable fun x => w x*(f.1 x*g.1 x) := h _ ((dd f).mul (dd g))
def wB (h : Wt w) : LinearMap.BilinForm ℝ (DS E) := LinearMap.mk₂ ℝ (fun f g => ∫ x, w x*(f.1 x*g.1 x))
  (fun f g k => by rw [←integral_add (h.i _ _) (h.i _ _)]; congr 1; ext; simp; ring)
  (fun c f g => by rw [←integral_smul]; congr 1; ext; simp; ring)
  (fun f g k => by rw [←integral_add (h.i _ _) (h.i _ _)]; congr 1; ext; simp; ring)
  (fun c f g => by rw [←integral_smul]; congr 1; ext; simp; ring)
lemma wB_eq (h : Wt w) (f g) : wB h f g = ∫ x, w x*(f.1 x*g.1 x) := rfl
lemma wB_s (h : Wt w) (f g) : wB h f g = wB h g f := by simp only [wB_eq,mul_comm]
lemma wB_p (h : Wt w) (k : ∀ x, 0 ≤ w x) (f) : 0 ≤ wB h f f := integral_nonneg fun x => mul_nonneg (k x) (mul_self_nonneg _)
variable [NormedSpace ℝ E] [FiniteDimensional ℝ E] [BorelSpace E] [(volume : Measure E).IsAddHaarMeasure] [Nontrivial E] {f : E → ℝ}
lemma int_ex {c : ℝ} (h : 0<c) {k : ℕ} (hk : k ≤ Module.finrank ℝ E-1) : Integrable fun x : E => (‖x‖^k)⁻¹*exp (-c*‖x‖) := by
  rw [integrable_fun_norm_addHaar volume (f:=fun r => (r^k)⁻¹*exp (-c*r))]
  --> ⊢ IntegrableOn (fun y => y ^ (Module.finrank ℝ E - 1) • ((y ^ k)⁻¹ * rexp (-c * y))) (Set.Ioi 0) volume
  refine (integrableOn_rpow_mul_exp_neg_mul_rpow (s:=(Module.finrank ℝ E-1-k:ℕ)) (lt_of_lt_of_le (by norm_num) (Nat.cast_nonneg _)) one_pos h).congr_fun (fun x hx => ?_) measurableSet_Ioi
  --> x : ℝ;  hx : x ∈ Set.Ioi 0
  --> ⊢ (fun x => x ^ ↑(Module.finrank ℝ E - 1 - k) * rexp (-c * x ^ 1)) x = x ^ (Module.finrank ℝ E - 1) • ((x ^ k)⁻¹ * rexp (-c * x))
  simp only [rpow_natCast,rpow_one,pow_sub₀ x (ne_of_gt hx) hk,smul_eq_mul,mul_assoc]
lemma Dec.ik (h : Dec f) {k : ℕ} (hk : k ≤ Module.finrank ℝ E-1) : Integrable fun x => (‖x‖^k)⁻¹*f x := by
  obtain ⟨h,C,c,hC,hc,H⟩ := h
  --> h : Continuous[PseudoMetricSpace.toUniformSpace.toTopologicalSpace, _] f;  C c : ℝ;  hC : 0 ≤ C
  --> hc : 0 < c;  H : ∀ (x : E), |f x| ≤ C * rexp (-c * ‖x‖)
  refine ((int_ex hc hk).const_mul C).mono' (by fun_prop : Measurable _).aestronglyMeasurable (.of_forall fun x => ?_)
  --> x : E  ⊢ ‖(‖x‖ ^ k)⁻¹ * f x‖ ≤ C * ((‖x‖ ^ k)⁻¹ * rexp (-c * ‖x‖))
  simp only [norm_mul,norm_inv,norm_pow,norm_norm]; /-> ⊢ (‖x‖ ^ k)⁻¹ * ‖f x‖ ≤ C * ((‖x‖ ^ k)⁻¹ * rexp (-c * ‖x‖)) -/ grw [norm_eq_abs,H,mul_left_comm]
lemma Dec.int (h : Dec f) : Integrable f := by simpa using h.ik (Nat.zero_le _)
lemma wt1 : Wt fun _ : E => 1 := fun f h => by simpa using h.int
lemma wtp {L : E → Space} (hL : Continuous L) (b : ℝ) (H : ∀ z, ‖L z‖ ≤ ‖z‖+b) {k : ℕ} (hk : k ≤ 2) : Wt fun x : Space×E => (‖x.1-L x.2‖^k)⁻¹ := by
  rintro f ⟨h,C,c,hC,hc,K⟩
  --> f : Space × E → ℝ;  h : Continuous[PseudoMetricSpace.toUniformSpace.toTopologicalSpace, _] f;  C c : ℝ
  --> hC : 0 ≤ C;  hc : 0 < c;  K : ∀ (x : Space × E), |f x| ≤ C * rexp (-c * ‖x‖)
  --> ⊢ Integrable (fun x => (fun x => (‖x.1 - L x.2‖ ^ k)⁻¹) x * f x) volume
  have h3 : 0<c/3 := by positivity
  have m : MeasurePreserving (fun x : E×Space => (x.1,x.2-L x.1)) (volume.prod volume) (volume.prod volume) :=
    (MeasurePreserving.id volume).skew_product (g:=fun z t => t-L z) (by fun_prop) (.of_forall fun z => map_sub_right_eq_self _ _)
  refine ((m.integrable_comp_of_integrable ((Dec.ex h3).int.mul_prod (int_ex (E:=Space) h3 (k:=k) (by simpa)))).swap.const_mul (C*exp (c/3*b))).mono' (by fun_prop : Measurable _).aestronglyMeasurable (.of_forall fun x => ?_)
  --> x : Space × E
  --> ⊢ ‖…‖ ≤ C * rexp (c / 3 * b) * (((fun z => rexp (-(c / 3) * ‖z.1‖) * ((‖z.2‖ ^ k)⁻¹ * rexp (-(c / 3) * ‖z.2‖))) ∘ fun x => (x.1, x.2 - L x.1)) ∘ Prod.swap) x
  have : exp (-c*‖x‖) ≤ exp (c/3*b)*exp (-(c/3)*‖x.2‖)*exp (-(c/3)*‖x.1-L x.2‖) := by
    simp only [←exp_add]; gcongr; /-> ⊢ -c * ‖x‖ ≤ c / 3 * b + -(c / 3) * ‖x.2‖ + -(c / 3) * ‖x.1 - L x.2‖ -/ nlinarith [H x.2,norm_sub_le x.1 (L x.2),norm_fst_le x,norm_snd_le x]
  simp only [norm_mul,norm_inv,norm_pow,norm_norm]; grw [norm_eq_abs,K,this]; apply le_of_eq; simp; /-> ⊢ (‖x.1 - L x.2‖ ^ k)⁻¹ * (C * (rexp (c / 3 * b) * rexp (-(c / 3 * ‖x.2‖)) * rexp (-(c / 3 * ‖x.1 - L x.2‖)))) = C * rexp (c / 3 * b) * (rexp (-(c / 3 * ‖x.2‖)) * ((‖x.1 - L x.2‖ ^ k)⁻¹ * rexp (-(c / 3 * ‖x.1 - L x.2‖)))) -/ ring
end
instance : (volume : Measure (Space×Space)).IsAddHaarMeasure := Measure.prod.instIsAddHaarMeasure _ _
lemma Dec.sh {f : Space → ℝ} (h : Dec f) (a) : Dec fun x => f (x+a) := h.comp (by fun_prop) ‖a‖ fun x => norm_le_add_norm_add _ _
lemma wtk (a : Space) {k : ℕ} (hk : k ≤ 2) : Wt fun x => (‖x-a‖^k)⁻¹ := fun f h => by
  --> ⊢ Integrable (fun x => (fun x => (‖x - a‖ ^ k)⁻¹) x * f x) volume
  simpa using ((h.sh a).ik (k:=k) (by simpa)).comp_sub_right a
def W0 := wB (wt1 (E:=Space))
def W1 (a : Space) := wB (wtk a one_le_two)
def W2 (a : Space) := wB (wtk a le_rfl)
lemma W0_eq (f g) : W0 f g = ∫ x, f.1 x*g.1 x := by simp [W0,wB_eq]
lemma W1_eq (a f g) : W1 a f g = ∫ x, ‖x-a‖⁻¹*(f.1 x*g.1 x) := by simp [W1,wB_eq]
lemma W2_eq (a f g) : W2 a f g = ∫ x, (‖x-a‖^2)⁻¹*(f.1 x*g.1 x) := rfl
lemma W0_p (f) : 0 ≤ W0 f f := wB_p _ (by simp) _
lemma W1_p (a f) : 0 ≤ W1 a f f := wB_p _ (by simp) _
lemma W2_p (a f) : 0 ≤ W2 a f f := wB_p _ (by simp) _
lemma wtV : Wt fun x : Space×Space => ‖x.1-x.2‖⁻¹ := by simpa using wtp (E:=Space) continuous_id 0 (by simp) one_le_two
lemma tmR : Tm fun x : Space×Space => ‖x.1-x.2‖ := .lin (by fun_prop) 2 0 fun x => by
  --> ⊢ |‖x.1 - x.2‖| ≤ 2 * ‖x‖ + 0
  rw [abs_norm]; /-> ⊢ ‖x.1 - x.2‖ ≤ 2 * ‖x‖ + 0 -/ linarith [norm_sub_le x.1 x.2,norm_fst_le x,norm_snd_le x]
lemma wtR : Wt fun x : Space×Space => ‖x.1-x.2‖ := fun _ h => (tmR.mulD h).int
def ee (i : Fin 3) : Space := EuclideanSpace.single i 1
def Kin : LinearMap.BilinForm ℝ (NS Space) := ∑ i, W0.compl₁₂ (de (ee i)) (de (ee i))
lemma Kin_eq (f g) : Kin f g = ∑ i, W0 (de (ee i) f) (de (ee i) g) := by simp [Kin]
lemma nsq (x : Space) : ‖x‖^2 = x 0^2+x 1^2+x 2^2 := by simp [EuclideanSpace.norm_sq_eq,Fin.sum_univ_three]
lemma ane (a : Space) : ∀ᵐ x, ‖x-a‖ ≠ 0 := by
  filter_upwards [Measure.ae_ne volume a] with x h; simpa [sub_eq_zero]
lemma ibp (i : Fin 3) {u d : Space → ℝ} (hu : Integrable u) (hd : Integrable d) (h : ∀ x, x ≠ 0 → LD (ee i) x u (d x)) : ∫ x, d x = 0 := by
  let μ : Measure ℝ := volume.restrict (Set.Ioc 0 1)
  have m : MeasurePreserving (fun x : ℝ×Space => (x.1,x.2+x.1•ee i)) (μ.prod volume) (μ.prod volume) :=
    (MeasurePreserving.id μ).skew_product (g:=fun t x => x+t•ee i) (by fun_prop) (.of_forall fun z => map_add_right_eq_self _ _)
  have I : Integrable (uncurry fun (t:ℝ) x => d (x+t•ee i)) (μ.prod volume) := m.integrable_comp_of_integrable (hd.comp_snd μ)
  obtain ⟨j,hj⟩ := exists_ne i
  --> j : Fin 3;  hj : j ≠ i
  have a : ∀ᵐ x : Space, x j ≠ 0 := (PiLp.volume_preserving_ofLp (Fin 3)).quasiMeasurePreserving.ae (Measure.ae_eval_ne (fun _ => volume) j (0:ℝ))
  calc _ = ∫ t, (∫ x, d (x+t•ee i)) ∂μ := by simp [integral_add_right_eq_self,μ]
    _ = ∫ x, (u (x+ee i)-u x) := by
      rw [integral_integral_swap I]; apply integral_congr_ae
      --> ⊢ (fun a => ∫ (x : ℝ), d (a + x • ee i) ∂μ) =ᵐ[volume] fun a => u (a + ee i) - u a
      filter_upwards [a,I.prod_left_ae] with x hx J
      --> x : Space;  hx : x.ofLp j ≠ 0
      --> J : Integrable (fun x_1 => uncurry (fun t x => d (x + t • ee i)) (x_1, x)) μ
      --> ⊢ ∫ (x_1 : ℝ), d (x + x_1 • ee i) ∂μ = u (x + ee i) - u x
      rw [←intervalIntegral.integral_of_le zero_le_one,intervalIntegral.integral_eq_sub_of_hasDerivAt (f:=fun t => u (x+t•ee i))]
      --> ⊢ u (x + 1 • ee i) - u (x + 0 • ee i) = u (x + ee i) - u x
      · simp
      --> ⊢ ∀ x_1 ∈ Set.uIcc 0 1, HasDerivAt (fun t => u (x + t • ee i)) (d (x + x_1 • ee i)) x_1
      · intro t _
        --> t : ℝ;  a✝ : t ∈ Set.uIcc 0 1  ⊢ HasDerivAt (fun t => u (x + t • ee i)) (d (x + t • ee i)) t
        have := h (x+t•ee i) (fun e => hx (by simpa [ee,hj] using congrArg (· j) e))
        --> this : LD (ee i) (x + t • ee i) u (d (x + t • ee i))
        unfold LD at this; rw [←sub_self t] at this
        --> this : HasDerivAt (fun t_1 => u (x + t • ee i + t_1 • ee i)) (d (x + t • ee i)) (t - t)
        simpa [sub_smul] using HasDerivAt.comp_sub_const t t this
      --> ⊢ IntervalIntegrable (fun x_1 => d (x + x_1 • ee i)) volume 0 1
      · exact (intervalIntegrable_iff_integrableOn_Ioc_of_le zero_le_one).2 J
    _ = 0 := by rw [integral_sub (hu.comp_add_right _) hu,integral_add_right_eq_self,sub_self]
lemma ldco (i j : Fin 3) (x : Space) : LD (ee i) x (fun x => x j) (ee i j) := by
  simpa [LD] using (hasDerivAt_mul_const (x:=(0:ℝ)) (ee i j))
lemma ldsq (i) (x a : Space) : LD (ee i) x (fun x => ‖x-a‖^2) (2*(x i-a i)) := by
  have := ((((hasDerivAt_id (0:ℝ)).smul_const (ee i)).const_add x).sub_const a).norm_sq
  --> this : HasDerivAt (fun x_1 => ‖x + id x_1 • ee i - a‖ ^ 2) (2 * inner ℝ (x + id 0 • ee i - a) (1 • ee i)) 0
  simpa [LD,ee,EuclideanSpace.inner_single_right] using this
lemma ldn (i) {x : Space} (h : x ≠ 0) : LD (ee i) x (fun x => ‖x‖) (x i/‖x‖) := by
  have := (ldsq i x 0).comp (hasDerivAt_sqrt (by simpa))
  --> this : LD (ee i) x (fun x => √(‖x - 0‖ ^ 2)) (1 / (2 * √(‖x - 0‖ ^ 2)) * (2 * (x.ofLp i - WithLp.ofLp 0 i)))
  simp at this; /-> this : LD (ee i) x (fun x => ‖x‖) (‖x‖⁻¹ * 2⁻¹ * (2 * x.ofLp i)) -/ exact this.to (by ring)
abbrev Po := MvPolynomial (Fin 3) ℝ
def ev (x : Space) : Po →+* ℝ := MvPolynomial.eval x.ofLp
@[simp] lemma evX (x i) : ev x (.X i) = x i := by simp [ev]
@[simp] lemma evC (x c) : ev x (.C c) = c := by simp [ev]
@[simp] lemma evs (x) (c : ℝ) (P) : ev x (c•P) = c*ev x P := by simp [ev]
lemma tmev (P : Po) : Tm fun x => ev x P := by
  induction P using MvPolynomial.induction_on with
  --> a : ℝ  ⊢ Tm fun x => (ev x) (MvPolynomial.C a)
  | C a => simpa using Tm.const a
  --> p q : MvPolynomial (Fin 3) ℝ;  h : Tm fun x => (ev x) p;  k : Tm fun x => (ev x) q
  --> ⊢ Tm fun x => (ev x) (p + q)
  | add p q h k => simpa using h.add k
  --> p : MvPolynomial (Fin 3) ℝ;  i : Fin 3;  h : Tm fun x => (ev x) p
  --> ⊢ Tm fun x => (ev x) (p * MvPolynomial.X i)
  | mul_X p i h => simpa using h.mul (Tm.co i)
lemma ldev (i x) (P : Po) : LD (ee i) x (fun x => ev x P) (ev x (P.pderiv i)) := by
  induction P using MvPolynomial.induction_on with
  --> a : ℝ
  --> ⊢ LD (ee i) x (fun x => (ev x) (MvPolynomial.C a)) ((ev x) ((MvPolynomial.pderiv i) (MvPolynomial.C a)))
  | C a => simpa using LD.const a
  --> p q : MvPolynomial (Fin 3) ℝ
  --> h : LD (ee i) x (fun x => (ev x) p) ((ev x) ((MvPolynomial.pderiv i) p))
  --> k : LD (ee i) x (fun x => (ev x) q) ((ev x) ((MvPolynomial.pderiv i) q))
  --> ⊢ LD (ee i) x (fun x => (ev x) (p + q)) ((ev x) ((MvPolynomial.pderiv i) (p + q)))
  | add p q h k => simpa using h.add k
  | mul_X p j h =>
    --> p : MvPolynomial (Fin 3) ℝ;  j : Fin 3
    --> h : LD (ee i) x (fun x => (ev x) p) ((ev x) ((MvPolynomial.pderiv i) p))
    --> ⊢ LD (ee i) x (fun x => (ev x) (p * MvPolynomial.X j)) ((ev x) ((MvPolynomial.pderiv i) (p * MvPolynomial.X j)))
    simp only [map_mul,evX]; refine (h.mul (ldco i j x)).to ?_
    --> ⊢ (ev x) ((MvPolynomial.pderiv i) p) * x.ofLp j + (ev x) p * (ee i).ofLp j = (ev x) …
    by_cases e : j=i <;> simp [ee,e] <;> ring
lemma int_dir {f : Space → ℝ} (h : Integrable f) (i) : Integrable fun x : Space => x i/‖x‖*f x :=
  h.bdd_mul (c:=1) (by fun_prop : Measurable _).aestronglyMeasurable (.of_forall fun x => by
    --> ⊢ ‖x.ofLp i / ‖x‖‖ ≤ 1
    rw [norm_div,norm_norm]; /-> ⊢ ‖x.ofLp i‖ / ‖x‖ ≤ 1 -/ exact div_le_one_of_le₀ (PiLp.norm_apply_le x i) (norm_nonneg _))
lemma dv_sh (f : Space → ℝ) (a v) : dv v (fun x => f (x+a)) = fun x => dv v f (x+a) := by
  ext x; /-> x : Space  ⊢ dv v (fun x => f (x + a)) x = dv v f (x + a) -/ simp [dv,fderiv_comp_add_right]
def sh (a : Space) : NS Space →ₗ[ℝ] NS Space := ⟨⟨fun f => ⟨fun x => f.1 (x+a),(nn f).1.comp (by fun_prop),(nn f).2.1.sh a,fun v => by rw [dv_sh]; exact ((nn f).2.2 v).sh a⟩,fun _ _ => rfl⟩,fun _ _ => rfl⟩
lemma sh_v (a f) : (sh a f).1 = fun x => f.1 (x+a) := rfl
lemma Kin_sh (a f) : Kin (sh a f) (sh a f) = Kin f f := by
  simp only [Kin_eq,W0_eq,de_v,sh_v,dv_sh]; congr 1; ext i
  --> i : Fin 3
  --> ⊢ ∫ (x : Space), dv (ee i) (↑f) (x + a) * dv (ee i) (↑f) (x + a) = ∫ (x : Space), dv (ee i) (↑f) x * dv (ee i) (↑f) x
  exact integral_add_right_eq_self (fun x => dv _ f.1 x*dv _ f.1 x) a
lemma hardy (a : Space) (f : NS Space) : W2 a (io f) (io f) ≤ 4*Kin f f := by
  wlog h : a=0
  --> this : ∀ (a : Space) (f : ↥(NS Space)), a = 0 → ((W2 a) (io f)) (io f) ≤ 4 * (Kin f) f;  h : ¬a = 0
  · have := this 0 (sh a f) rfl
    --> this : ((W2 0) (io ((sh a) f))) (io ((sh a) f)) ≤ 4 * (Kin ((sh a) f)) ((sh a) f)
    rw [Kin_sh] at this; rw [W2_eq,←integral_add_right_eq_self _ a]; /-> this : ((W2 0) (io ((sh a) f))) (io ((sh a) f)) ≤ 4 * (Kin f) f  ⊢ ∫ (x : Space), (‖x + a - a‖ ^ 2)⁻¹ * (↑(io f) (x + a) * ↑(io f) (x + a)) ∂volume ≤ 4 * (Kin f) f -/ simpa [W2_eq,sh_v] using this
  --> h : a = 0
  subst h
  --> ⊢ ((W2 0) (io f)) (io f) ≤ 4 * (Kin f) f
  have I := ((nn f).2.1.mul (nn f).2.1).ik (k:=2) (by simp)
  --> I : Integrable (fun x => (‖x‖ ^ 2)⁻¹ * (↑f x * ↑f x)) volume
  let q (i) (x : Space) := (‖x‖^2)⁻¹*(f.1 x*f.1 x)-2*(x i/‖x‖*(x i/‖x‖*((‖x‖^2)⁻¹*(f.1 x*f.1 x))))+2*((‖x‖^2)⁻¹*(x i*(f.1 x*dv (ee i) f.1 x)))
  have J (i) : Integrable (q i) := (I.sub ((int_dir (int_dir I i) i).const_mul 2)).add ((((Tm.co i).mulD ((nn f).2.1.mul ((nn f).2.2 _))).ik (by simp)).const_mul 2)
  have Z (i) : ∫ x, q i x = 0 := ibp i (((Tm.co i).mulD ((nn f).2.1.mul (nn f).2.1)).ik (k:=2) (by simp)) (J i) fun x hx => by
    --> i : Fin 3;  x : Space;  hx : x ≠ 0
    --> ⊢ LD (ee i) x (fun x => (‖x‖ ^ 2)⁻¹ * (x.ofLp i * (↑f x * ↑f x))) (q i x)
    have n := norm_ne_zero_iff.2 hx
    --> n : ‖x‖ ≠ 0
    refine (((ldn i hx).comp ((hasDerivAt_pow 2 _).inv (by simpa))).mul ((ldco i i x).mul ((ld (nn f).df _ _).mul (ld (nn f).df _ _)))).to ?_
    --> ⊢ -(↑2 * ‖x‖ ^ (2 - 1)) / (‖x‖ ^ 2) ^ 2 * (x.ofLp i / ‖x‖) * (x.ofLp i * (↑f x * ↑f x)) + (fun x => x ^ 2)⁻¹ ‖x‖ * ((ee i).ofLp i * (↑f x * ↑f x) + x.ofLp i * (dv (ee i) (↑f) x * ↑f x + ↑f x * dv (ee i) (↑f) x)) = q i x
    simp [q,show ee i i=1 by simp [ee]]; field_simp; /-> ⊢ ↑f x * (-(2 * x.ofLp i ^ 2 * ↑f x) + ‖x‖ ^ 2 * (↑f x + x.ofLp i * dv (ee i) (↑f) x * (1 + 1))) = ↑f x * (↑f x * (‖x‖ ^ 2 - 2 * x.ofLp i ^ 2) + 2 * ‖x‖ ^ 2 * x.ofLp i * dv (ee i) (↑f) x) -/ ring
  have K (i) := (((nn f).2.2 (ee i)).mul ((nn f).2.2 (ee i))).int.const_mul 4
  --> K : ∀ (i : Fin 3), Integrable (fun x => 4 * (dv (ee i) (↑f) x * dv (ee i) (↑f) x)) volume
  have L (i) : Integrable fun x => 4*(dv (ee i) f.1 x*dv (ee i) f.1 x)+2*q i x := (K i).add ((J i).const_mul 2)
  have := integral_mono_ae I (integrable_finset_sum univ fun i _ => L i) (by
    --> ⊢ (fun x => (‖x‖ ^ 2)⁻¹ * (↑f x * ↑f x)) ≤ᵐ[volume] fun a => ∑ i, (4 * (dv (ee i) (↑f) a * dv (ee i) (↑f) a) + 2 * q i a)
    filter_upwards [ane 0] with x n; rw [sub_zero] at n
    --> x : Space;  n : ‖x‖ ≠ 0
    --> ⊢ (‖x‖ ^ 2)⁻¹ * (↑f x * ↑f x) ≤ ∑ i, (4 * (dv (ee i) (↑f) x * dv (ee i) (↑f) x) + 2 * q i x)
    have : 0 ≤ ∑ i, (2*dv (ee i) f.1 x+x i*f.1 x/‖x‖^2)^2 := by positivity
    rw [←sub_nonneg]; refine this.trans_eq ?_
    --> ⊢ ∑ i, (2 * dv (ee i) (↑f) x + x.ofLp i * ↑f x / ‖x‖ ^ 2) ^ 2 = … - (‖x‖ ^ 2)⁻¹ * (↑f x * ↑f x)
    simp only [q,Fin.sum_univ_three]; field_simp; linear_combination (-5*f.1 x^2)*nsq x)
  --> this : ∫ (x : Space), (‖x‖ ^ 2)⁻¹ * (↑f x * ↑f x) ≤ ∫ (x : Space), ∑ i, (4 * (dv (ee i) (↑f) x * dv (ee i) (↑f) x) + 2 * q i x)
  rw [integral_finset_sum _ fun i _ => L i] at this
  --> this : … ≤ ∑ i, ∫ (a : Space), 4 * (dv (ee i) (↑f) a * dv (ee i) (↑f) a) + 2 * q i a
  simpa [integral_add (K _) ((J _).const_mul 2),integral_const_mul,Z,W2_eq,Kin_eq,W0_eq,mul_sum] using this
end
section
section
open scoped FourierTransform InnerProductSpace
lemma mom0 {g : Space → ℝ} (hm : AEStronglyMeasurable g) (hi : ∀ P, Integrable fun x => |g x*ev x P| *exp ‖x‖) (h : ∀ P, ∫ x, g x*ev x P = 0) : ∀ᵐ x, g x = 0 := by
  have S (n : ℕ) (v : Space) (hv : ‖v‖ ≤ 1) : ∀ P, ∫ x, (g x*ev x P:ℝ)*Complex.exp ((n*⟪x,v⟫_ℝ:ℝ)*Complex.I) = 0 := by
    induction n with
    --> ⊢ ∀ (P : Po), ∫ (x : Space), ↑(g x * (ev x) P) * Complex.exp (↑(↑0 * ⟪x, v⟫_ℝ) * Complex.I) = 0
    | zero => intro P; simp only [Nat.cast_zero,zero_mul,Complex.ofReal_zero,Complex.exp_zero,mul_one]; rw [integral_complex_ofReal,h]; /-> P : Po  ⊢ ↑0 = 0 -/ rfl
    | succ n ih =>
      --> ih : ∀ (P : Po), ∫ (x : Space), ↑(g x * (ev x) P) * Complex.exp (↑(↑n * ⟪x, v⟫_ℝ) * Complex.I) = 0
      --> ⊢ ∀ (P : Po), ∫ (x : Space), ↑(g x * (ev x) P) * Complex.exp (↑(↑(n + 1) * ⟪x, v⟫_ℝ) * Complex.I) = 0
      intro P
      --> P : Po
      obtain ⟨L,hL⟩ : ∃ L, ∀ x, ev x L = ⟪x,v⟫_ℝ := ⟨∑ i, .C (v i)*.X i,by simp [PiLp.inner_apply]⟩
      have B (x : Space) := (NormedSpace.expSeries_div_hasSum_exp ‖x‖).mul_left |g x*ev x P|
      --> B : ∀ (x : Space), HasSum (fun i => |g x * (ev x) P| * (‖x‖ ^ i / ↑i.factorial)) (|g x * (ev x) P| * NormedSpace.exp ‖x‖)
      refine HasSum.unique (hasSum_integral_of_dominated_convergence (F:=fun (k:ℕ) x => Complex.I^k/k.factorial*((g x*ev x (P*L^k):ℝ)*Complex.exp ((n*⟪x,v⟫_ℝ:ℝ)*Complex.I))) (fun k x => |g x*ev x P| *(‖x‖^k/k.factorial)) (fun k => ?_) (fun k => .of_forall fun x => ?_) (.of_forall fun x => (B x).summable) ?_ (.of_forall fun x => ?_)) ?_
      --> k : ℕ
      --> ⊢ AEStronglyMeasurable (fun x => Complex.I ^ k / ↑k.factorial * (↑(g x * (ev x) (P * L ^ k)) * Complex.exp (↑(↑n * ⟪x, v⟫_ℝ) * Complex.I))) volume
      · exact ((Complex.continuous_ofReal.comp_aestronglyMeasurable (hm.mul (tmev _).1.aestronglyMeasurable)).mul (by fun_prop : Continuous _).aestronglyMeasurable).const_mul _
      --> k : ℕ;  x : Space
      --> ⊢ ‖Complex.I ^ k / ↑k.factorial * (↑(g x * (ev x) (P * L ^ k)) * Complex.exp (↑(↑n * ⟪x, v⟫_ℝ) * Complex.I))‖ ≤ |g x * (ev x) P| * (‖x‖ ^ k / ↑k.factorial)
      · have : |⟪x,v⟫_ℝ| ≤ ‖x‖ := by grw [abs_real_inner_le_norm,hv,mul_one]
        rw [norm_mul,norm_mul,Complex.norm_exp_ofReal_mul_I]; simp [hL]; grw [this]; apply le_of_eq; /-> ⊢ (↑k.factorial)⁻¹ * (|g x| * (|(ev x) P| * ‖x‖ ^ k)) = |g x| * |(ev x) P| * (‖x‖ ^ k / ↑k.factorial) -/ ring
      --> ⊢ Integrable (fun a => ∑' (n : ℕ), |g a * (ev a) P| * (‖a‖ ^ n / ↑n.factorial)) volume
      · simpa only [(B _).tsum_eq,←exp_eq_exp_ℝ] using hi P
      --> x : Space
      --> ⊢ HasSum (fun n_1 => Complex.I ^ n_1 / ↑n_1.factorial * (↑(g x * (ev x) (P * L ^ n_1)) * Complex.exp (↑(↑n * ⟪x, v⟫_ℝ) * Complex.I))) (↑(g x * (ev x) P) * …)
      · have := (NormedSpace.expSeries_div_hasSum_exp ((⟪x,v⟫_ℝ:ℂ)*Complex.I)).mul_left ((g x*ev x P:ℝ)*Complex.exp ((n*⟪x,v⟫_ℝ:ℝ)*Complex.I))
        --> this : HasSum (fun i => ↑(g x * (ev x) P) * Complex.exp (↑(↑n * ⟪x, v⟫_ℝ) * Complex.I) * ((↑⟪x, v⟫_ℝ * Complex.I) ^ i / ↑i.factorial)) (↑(g x * (ev x) P) * Complex.exp (↑(↑n * ⟪x, v⟫_ℝ) * Complex.I) * NormedSpace.exp (↑⟪x, v⟫_ℝ * Complex.I))
        convert! this using 1
        --> ⊢ … = fun i => ↑(g x * (ev x) P) * Complex.exp (↑(↑n * ⟪x, v⟫_ℝ) * Complex.I) * ((↑⟪x, v⟫_ℝ * Complex.I) ^ i / ↑i.factorial)
        · ext k; simp [hL]; /-> k : ℕ  ⊢ Complex.I ^ k / ↑k.factorial * (↑(g x) * (↑((ev x) P) * ↑⟪x, v⟫_ℝ ^ k) * Complex.exp (↑n * ↑⟪x, v⟫_ℝ * Complex.I)) = ↑(g x) * ↑((ev x) P) * Complex.exp (↑n * ↑⟪x, v⟫_ℝ * Complex.I) * ((↑⟪x, v⟫_ℝ * Complex.I) ^ k / ↑k.factorial) -/ ring
        --> ⊢ ↑(g x * (ev x) P) * … = ↑(g x * (ev x) P) * Complex.exp (↑(↑n * ⟪x, v⟫_ℝ) * Complex.I) * NormedSpace.exp (↑⟪x, v⟫_ℝ * Complex.I)
        · rw [←Complex.exp_eq_exp_ℂ,mul_assoc,←Complex.exp_add]; push_cast; /-> ⊢ ↑(g x) * ↑((ev x) P) * Complex.exp ((↑n + 1) * ↑⟪x, v⟫_ℝ * Complex.I) = ↑(g x) * ↑((ev x) P) * Complex.exp (↑n * ↑⟪x, v⟫_ℝ * Complex.I + ↑⟪x, v⟫_ℝ * Complex.I) -/ ring_nf
      --> ⊢ HasSum (fun n_1 => ∫ (a : Space), Complex.I ^ n_1 / ↑n_1.factorial * (↑(g a * (ev a) (P * L ^ n_1)) * Complex.exp (↑(↑n * ⟪a, v⟫_ℝ) * Complex.I))) 0
      · simp only [integral_const_mul,ih,mul_zero]; /-> ⊢ HasSum (fun n => 0) 0 -/ exact hasSum_zero
  have I : Integrable g := (hi 1).mono' hm (.of_forall fun x => by simpa using le_mul_of_one_le_right (abs_nonneg (g x)) (one_le_exp (norm_nonneg x)))
  have F (v) : 𝓕 (fun x => (g x:ℂ)) v = 0 := by
    obtain ⟨n,hn⟩ := exists_nat_gt ‖(-2*π)•v‖
    --> n : ℕ;  hn : ‖(-2 * π) • v‖ < ↑n
    have p := (norm_nonneg _).trans_lt hn
    --> p : 0 < ↑n
    rw [fourier_eq',←S n ((n:ℝ)⁻¹•(-2*π)•v) (by rw [norm_smul,norm_inv,norm_natCast,inv_mul_le_one₀ p]; exact hn.le) 1]
    --> ⊢ ∫ (v_1 : Space), Complex.exp (↑(-2 * π * ⟪v_1, v⟫_ℝ) * Complex.I) • ↑(g v_1) = ∫ (x : Space), ↑(g x * (ev x) 1) * Complex.exp (↑(↑n * ⟪x, (↑n)⁻¹ • (-2 * π) • v⟫_ℝ) * Complex.I)
    simp only [inner_smul_right,mul_inv_cancel_left₀ p.ne',map_one,mul_one,smul_eq_mul]; congr 1; ext; /-> ⊢ Complex.exp (↑(-2 * π * ⟪x✝, v⟫_ℝ) * Complex.I) * ↑(g x✝) = ↑(g x✝) * Complex.exp (↑(-2 * π * ⟪x✝, v⟫_ℝ) * Complex.I) -/ ring
  refine ae_eq_zero_of_integral_contDiff_smul_eq_zero I.locallyIntegrable fun u hu hc => ?_
  --> u : Space → ℝ;  hu : ContDiff ℝ (↑⊤) u;  hc : HasCompactSupport u  ⊢ ∫ (x : Space), u x • g x = 0
  let s : SchwartzMap Space ℂ := (hc.comp_left Complex.ofReal_zero).toSchwartzMap (Complex.ofRealCLM.contDiff.comp hu)
  have := VectorFourier.integral_fourierIntegral_smul_eq_flip (L:=innerₗ Space) (μ:=volume) (f:=⇑(𝓕⁻ s : SchwartzMap Space ℂ)) continuous_fourierChar continuous_inner (𝓕⁻ s).integrable (I.ofReal (𝕜:=ℂ))
  --> this : ∫ (ξ : Space), VectorFourier.fourierIntegral 𝐞 volume (innerₗ Space) (⇑(𝓕⁻ s)) ξ • ↑(g ξ) ∂volume = ∫ (x : Space), (𝓕⁻ s) x • VectorFourier.fourierIntegral 𝐞 volume (innerₗ Space).flip (fun x => ↑(g x)) x
  rw [flip_innerₗ] at this
  --> this : … = ∫ (x : Space), (𝓕⁻ s) x • VectorFourier.fourierIntegral 𝐞 volume (innerₗ Space) (fun x => ↑(g x)) x
  change ∫ x, (𝓕 (𝓕⁻ s) : SchwartzMap Space ℂ) x*(g x:ℂ) = ∫ x, _*𝓕 (fun x => (g x:ℂ)) x at this
  --> this : ∫ (x : Space), (𝓕 (𝓕⁻ s)) x * ↑(g x) = ∫ (x : Space), (𝓕⁻ s) x * 𝓕 (fun x => ↑(g x)) x
  simp only [F,mul_zero,integral_zero,FourierTransform.fourier_fourierInv_eq] at this
  --> this : ∫ (x : Space), s x * ↑(g x) = 0
  change ∫ x, (u x:ℂ)*g x = 0 at this
  exact_mod_cast this
def ex (x : Space) := exp (-2.2*‖x‖)
lemma dex : Dec ex := Dec.ex (by norm_num)
def pe : Po →ₗ[ℝ] DS Space := ⟨⟨fun P => ⟨fun x => ev x P*ex x,(tmev P).mulD dex⟩,fun _ _ => by ext; simp; ring⟩,fun _ _ => by ext; simp; /-> x✝ : Space  ⊢ x✝² * (ev x✝) x✝¹ * ex x✝ = x✝² * ((ev x✝) x✝¹ * ex x✝) -/ ring⟩
@[simp] lemma pe_v (P x) : (pe P).1 x = ev x P*ex x := rfl
lemma dens (f : DS Space) {ε : ℝ} (he : 0<ε) : ∃ P, W1 0 (f-pe P) (f-pe P) < ε := by
  have m (f : DS Space) : MemLp (fun x => f.1 x/√‖x‖) 2 volume := by
    have := (dd f).1
    --> this : Continuous ↑f
    rw [memLp_two_iff_integrable_sq (by fun_prop : Measurable _).aestronglyMeasurable]
    --> ⊢ Integrable (fun x => (↑f x / √‖x‖) ^ 2) volume
    refine (((dd f).mul (dd f)).ik (k:=1) (by simp)).congr (.of_forall fun x => ?_)
    --> x : Space  ⊢ (fun x => (‖x‖ ^ 1)⁻¹ * (↑f x * ↑f x)) x = (fun x => (↑f x / √‖x‖) ^ 2) x
    simp [div_pow]; /-> ⊢ ‖x‖⁻¹ * (↑f x * ↑f x) = ↑f x ^ 2 / ‖x‖ -/ ring
  let T : DS Space →ₗ[ℝ] Lp ℝ 2 (volume : Measure Space) := ⟨⟨fun f => (m f).toLp,fun f g => by rw [←MemLp.toLp_add]; congr 1; ext; simp; ring⟩,fun c f => by simp only [RingHom.id_apply]; rw [←MemLp.toLp_const_smul]; congr 1; ext; simp; /-> c : ℝ;  x✝ : Space  ⊢ c * ↑f x✝ / √‖x✝‖ = c * (↑f x✝ / √‖x✝‖) -/ ring⟩
  have hT (f) : T f =ᵐ[volume] fun x => f.1 x/√‖x‖ := (m f).coeFn_toLp
  have D : (LinearMap.range (T.comp pe)).topologicalClosure = ⊤ := by
    rw [Submodule.topologicalClosure_eq_top_iff,Submodule.eq_bot_iff]; intro g hg
    --> g : ↥(Lp ℝ 2 volume);  hg : g ∈ (T ∘ₗ pe).rangeᗮ  ⊢ g = 0
    have := mom0 (g:=fun x => g x*(ex x/√‖x‖)) ((Lp.aestronglyMeasurable g).mul (m ⟨ex,dex⟩).1) (fun P => by
      --> P : Po  ⊢ Integrable (fun x => |↑↑g x * (ex x / √‖x‖) * (ev x) P| * rexp ‖x‖) volume
      refine ((Lp.memLp g).integrable_mul (m ⟨_,(tmev P).mulD (Dec.ex (c:=1.2) (by norm_num))⟩)).abs.congr (.of_forall fun x => ?_)
      --> x : Space
      --> ⊢ (fun a => |(↑↑g * fun x => ↑⟨fun x => (ev x) P * rexp (-1.2 * ‖x‖), ⋯⟩ x / √‖x‖) a|) x = … x
      simp only [Pi.mul_apply,ex,show -1.2*‖x‖ = -2.2*‖x‖+‖x‖ by ring,exp_add,abs_mul,abs_div,abs_exp]; ring) (fun P => by
      --> P : Po  ⊢ ∫ (x : Space), ↑↑g x * (ex x / √‖x‖) * (ev x) P = 0
      rw [←hg (T (pe P)) ⟨P,rfl⟩,L2.inner_def]; apply integral_congr_ae
      --> ⊢ (fun a => ↑↑g a * (ex a / √‖a‖) * (ev a) P) =ᵐ[volume] fun a => ⟪↑↑(T (pe P)) a, ↑↑g a⟫_ℝ
      filter_upwards [hT (pe P)] with x h; simp [h]; /-> x : Space;  h : ↑↑(T (pe P)) x = ↑(pe P) x / √‖x‖  ⊢ ↑↑g x * (ex x / √‖x‖) * (ev x) P = ↑↑g x * ((ev x) P * ex x / √‖x‖) -/ ring)
    --> this : ∀ᵐ (x : Space), ↑↑g x * (ex x / √‖x‖) = 0
    rw [Lp.eq_zero_iff_ae_eq_zero]; filter_upwards [this,ane 0] with x h n
    --> x : Space;  h : ↑↑g x * (ex x / √‖x‖) = 0;  n : ‖x - 0‖ ≠ 0  ⊢ ↑↑g x = 0 x
    rw [sub_zero] at n; /-> n : ‖x‖ ≠ 0 -/ simpa [ex,n] using h
  obtain ⟨_,⟨P,rfl⟩,h⟩ := (Submodule.dense_iff_topologicalClosure_eq_top.2 D).exists_dist_lt (T f) (sqrt_pos.2 he)
  --> P : Po;  h : dist (T f) ((T ∘ₗ pe) P) < √ε
  use P
  --> ⊢ ((W1 0) (f - pe P)) (f - pe P) < ε
  rw [lt_sqrt dist_nonneg,dist_eq_norm,LinearMap.comp_apply,←map_sub,←real_inner_self_eq_norm_sq,L2.inner_def] at h
  --> h : ∫ (a : Space), ⟪↑↑(T (f - pe P)) a, ↑↑(T (f - pe P)) a⟫_ℝ < ε
  refine lt_of_eq_of_lt (integral_congr_ae ?_) h
  --> ⊢ (fun x => (fun x => (‖x - 0‖ ^ 1)⁻¹) x * (↑(f - pe P) x * ↑(f - pe P) x)) =ᵐ[volume] fun a => ⟪↑↑(T (f - pe P)) a, ↑↑(T (f - pe P)) a⟫_ℝ
  filter_upwards [hT (f-pe P)] with x h; rw [h]; simp [div_pow]; /-> x : Space;  h : ↑↑(T (f - pe P)) x = ↑(f - pe P) x / √‖x‖  ⊢ ‖x‖⁻¹ * ((↑f x - (ev x) P * ex x) * (↑f x - (ev x) P * ex x)) = (↑f x - (ev x) P * ex x) ^ 2 / ‖x‖ -/ ring
end
section
variable {V : Type} [AddCommGroup V] [Module ℝ V]
lemma proj (b : LinearMap.BilinForm ℝ V) (hs : ∀ x y, b x y = b y x) (hp : ∀ x, 0 ≤ b x x) (F : Submodule ℝ V) (h : F.FG) (f : V) : ∃ g ∈ F, ∀ u ∈ F, b u (f-g) = 0 := …  -- left out, as it's proved elsewhere
lemma ladder (a b : LinearMap.BilinForm ℝ V) (sa : ∀ x y, a x y = a y x) (sb : ∀ x y, b x y = b y x) (pa : ∀ x, 0 ≤ a x x) (pb : ∀ x, 0 ≤ b x x) (U : Submodule ℝ V)
    (F : ℕ → Submodule ℝ V) (hU : ∀ n, F n ≤ U) (hm : Monotone F) (hf : ∀ n, (F n).FG)
    (h : ∀ n, ∀ u ∈ F (n+1), ∃ v ∈ F n, ∀ f ∈ U, a u f = 4.4*(n+1)*b u f+b v f) (k n : ℕ) : ∀ f ∈ U, (∀ u ∈ F n, b u f = 0) → ∀ p ∈ F (n+k), ∀ l : ℝ, 0 ≤ l → l ≤ 4.4*(n+1) → l*(b f f-b (f-p) (f-p)) ≤ a f f := by
  induction k generalizing n with
  --> ⊢ ∀ f ∈ U, (∀ u ∈ F n, (b u) f = 0) → ∀ p ∈ F (n + 0), …
  | zero => intro f _ o p hp l l0 _; simp [sb f p,o p hp]; /-> f : V;  a✝¹ : f ∈ U;  o : ∀ u ∈ F n, (b u) f = 0;  p : V;  hp : p ∈ F (n + 0);  l : ℝ;  l0 : 0 ≤ l;  a✝ : l ≤ 4.4 * (↑n + 1)  ⊢ -(l * (b p) p) ≤ (a f) f -/ nlinarith [pa f,pb p]
  | succ k ih =>
    --> ih : ∀ (n : ℕ), ∀ f ∈ U, (∀ u ∈ F n, (b u) f = 0) → ∀ p ∈ F (n + k), ∀ (l : ℝ), 0 ≤ l → l ≤ 4.4 * (↑n + 1) → l * ((b f) f - (b (f - p)) (f - p)) ≤ (a f) f
    --> ⊢ ∀ f ∈ U, (∀ u ∈ F n, (b u) f = 0) → ∀ p ∈ F (n + (k + 1)), …
    intro f fu o p hp l l0 l1
    --> f : V;  fu : f ∈ U;  o : ∀ u ∈ F n, (b u) f = 0;  p : V;  hp : p ∈ F (n + (k + 1));  l : ℝ
    --> l0 : 0 ≤ l;  l1 : l ≤ 4.4 * (↑n + 1)
    obtain ⟨g,hg,G⟩ := proj b sb pb _ (hf (n+1)) f
    --> g : V;  hg : g ∈ F (n + 1);  G : ∀ u ∈ F (n + 1), (b u) (f - g) = 0
    obtain ⟨v,hv,H⟩ := h n g hg
    --> v : V;  hv : v ∈ F n;  H : ∀ f ∈ U, (a g) f = 4.4 * (↑n + 1) * (b g) f + (b v) f
    have i := ih (n+1) (f-g) (sub_mem fu (hU _ hg)) G (p-g) (sub_mem (hm (by omega) hp) (hm (by omega) hg)) l l0 (by push_cast; /-> ⊢ l ≤ 4.4 * (↑n + 1 + 1) -/ linarith)
    --> i : l * ((b (f - g)) (f - g) - (b (f - g - (p - g))) (f - g - (p - g))) ≤ (a (f - g)) (f - g)
    rw [sub_sub_sub_cancel_right] at i; generalize f-p=q at *
    --> q : V;  i : l * ((b (f - g)) (f - g) - (b q) q) ≤ (a (f - g)) (f - g)
    --> ⊢ l * ((b f) f - (b q) q) ≤ (a f) f
    have h1 := G g hg; have h2 := G v (hm (by omega) hv)
    --> h1 : (b g) (f - g) = 0;  h2 : (b v) (f - g) = 0
    simp only [map_sub,LinearMap.sub_apply,sub_eq_zero] at i h1 h2
    --> i : l * ((b f) f - (b g) f - ((b f) g - (b g) g) - (b q) q) ≤ (a f) f - (a g) f - ((a f) g - (a g) g)
    --> h1 : (b g) f = (b g) g;  h2 : (b v) f = (b v) g
    rw [sa f g,sb f g,H f fu,H g (hU _ hg),←h2,o v hv,h1] at i; /-> i : l * ((b f) f - (b g) g - ((b g) g - (b g) g) - (b q) q) ≤ (a f) f - (4.4 * (↑n + 1) * (b g) g + 0) - (4.4 * (↑n + 1) * (b g) g + 0 - (4.4 * (↑n + 1) * (b g) g + 0)) -/ nlinarith [pb g]
end
abbrev HV := DS Space × (Fin 3 → DS Space)
def HU : Submodule ℝ HV where
  carrier := {f | ∀ i (x : Space), x ≠ 0 → LD (ee i) x f.1.1 ((f.2 i).1 x/‖x‖)}
  add_mem' h k i x n := ((h i x n).add (k i x n)).to (by simp; /-> ⊢ ↑(a✝.2 i) x / ‖x‖ + ↑(b✝.2 i) x / ‖x‖ = (↑(a✝.2 i) x + ↑(b✝.2 i) x) / ‖x‖ -/ ring)
  zero_mem' i x n := (LD.const 0).to (by simp)
  smul_mem' c f h i x n := ((h i x n).cm c).to (by simp; /-> ⊢ c * (↑(f.2 i) x / ‖x‖) = c * ↑(f.2 i) x / ‖x‖ -/ ring)
def tmul {w : Space → ℝ} (h : Tm w) : DS Space →ₗ[ℝ] DS Space := ⟨⟨fun f => ⟨fun x => w x*f.1 x,h.mulD f.2⟩,fun _ _ => by ext; simp; ring⟩,fun _ _ => by ext; simp; /-> x✝ : Space  ⊢ w x✝ * (x✝² * ↑x✝¹ x✝) = x✝² * (w x✝ * ↑x✝¹ x✝) -/ ring⟩
@[simp] lemma tmul_v {w} (h : Tm w) (f x) : (tmul h f).1 x = w x*f.1 x := rfl
def ha : LinearMap.BilinForm ℝ HV := ∑ i, (W2 0).compl₁₂ ((LinearMap.proj i).comp (.snd _ _ _)) ((LinearMap.proj i).comp (.snd _ _ _))+(4.84:ℝ)•W0.compl₁₂ (.fst _ _ _) (.fst _ _ _)
def hb : LinearMap.BilinForm ℝ HV := (W1 0).compl₁₂ (.fst _ _ _) (.fst _ _ _)
lemma ha_eq (f g) : ha f g = ∑ i, W2 0 (f.2 i) (g.2 i)+4.84*W0 f.1 g.1 := by simp [ha]
open MvPolynomial in
def rr2 : Po := X 0^2+X 1^2+X 2^2
lemma evr (x) : ev x rr2 = ‖x‖^2 := by simp [rr2,nsq]
def hu (P Q : Po) : HV := (pe P+tmul Tm.norm (pe Q),fun i => pe (.X i*(Q-(2.2:ℝ)•P)+rr2*Q.pderiv i)+tmul Tm.norm (pe (P.pderiv i-(2.2:ℝ)•(.X i*Q))))
lemma hu_U (P Q) : hu P Q ∈ HU := fun i x n => by
  --> ⊢ LD (ee i) x (↑(hu P Q).1) (↑((hu P Q).2 i) x / ‖x‖)
  have e : LD (ee i) x ex (ex x*_) := ((ldn i n).cm (-2.2)).comp (hasDerivAt_exp _)
  --> e : LD (ee i) x ex (ex x * (-2.2 * (x.ofLp i / ‖x‖)))
  refine (((ldev i x P).mul e).add ((ldn i n).mul ((ldev i x Q).mul e))).to ?_
  --> ⊢ (ev x) ((MvPolynomial.pderiv i) P) * ex x + (ev x) P * (ex x * (-2.2 * (x.ofLp i / ‖x‖))) + (x.ofLp i / ‖x‖ * ((ev x) Q * ex x) + ‖x‖ * ((ev x) ((MvPolynomial.pderiv i) Q) * ex x + (ev x) Q * (ex x * (-2.2 * (x.ofLp i / ‖x‖))))) = ↑((hu P Q).2 i) x / ‖x‖
  have := norm_ne_zero_iff.2 n
  --> this : ‖x‖ ≠ 0
  simp [hu,evr]; field_simp; /-> ⊢ ex x * ((ev x) ((MvPolynomial.pderiv i) P) * ‖x‖ + -((ev x) P * 2.2 * x.ofLp i) + (x.ofLp i * (ev x) Q + ‖x‖ * (‖x‖ * (ev x) ((MvPolynomial.pderiv i) Q) + -(2.2 * x.ofLp i * (ev x) Q)))) = ex x * (x.ofLp i * ((ev x) Q - (ev x) P * 2.2) + ‖x‖ ^ 2 * (ev x) ((MvPolynomial.pderiv i) Q) + ‖x‖ * ((ev x) ((MvPolynomial.pderiv i) P) - 2.2 * x.ofLp i * (ev x) Q)) -/ ring
lemma green (u f : HV) (hf : f ∈ HU) (g : Fin 3 → HV) (hg : ∀ i, g i ∈ HU) (e : ∀ i, (g i).1 = u.2 i) (w : HV)
    (h : ∀ x : Space, ‖x‖ ≠ 0 → ∑ i, (x i/‖x‖*(u.2 i).1 x-((g i).2 i).1 x)+4.84*‖x‖^2*u.1.1 x = ‖x‖*w.1.1 x) : ha u f = hb w f := by
  have I (f g : DS Space) := ((dd f).mul (dd g)).ik (k:=2) (by simp)
  --> I : ∀ (f g : ↥(DS Space)), Integrable (fun x => (‖x‖ ^ 2)⁻¹ * (↑f x * ↑g x)) volume
  let q (i) (x : Space) := x i/‖x‖*((‖x‖^2)⁻¹*((u.2 i).1 x*f.1.1 x))-(‖x‖^2)⁻¹*(((g i).2 i).1 x*f.1.1 x)
  have J (i) : Integrable (q i) := (int_dir (I _ _) i).sub (I _ _)
  have Z (i) : W2 0 (u.2 i) (f.2 i) = ∫ x, q i x := by
    simp only [W2_eq,sub_zero]; rw [←sub_eq_zero,←integral_sub (I _ _) (J i)]
    --> ⊢ ∫ (a : Space), (‖a‖ ^ 2)⁻¹ * (↑(u.2 i) a * ↑(f.2 i) a) - q i a = 0
    refine ibp i (((dd (g i).1).mul (dd f.1)).ik (k:=1) (by simp)) ((I _ _).sub (J i)) fun x n => ?_
    --> x : Space;  n : x ≠ 0
    --> ⊢ LD (ee i) x (fun x => (‖x‖ ^ 1)⁻¹ * (↑(g i).1 x * ↑f.1 x)) ((‖x‖ ^ 2)⁻¹ * (↑(u.2 i) x * ↑(f.2 i) x) - q i x)
    refine (((ldn i n).comp ((hasDerivAt_pow 1 _).inv (by simpa))).mul ((hg i i x n).mul (hf i x n))).to ?_
    --> ⊢ -(↑1 * ‖x‖ ^ (1 - 1)) / (‖x‖ ^ 1) ^ 2 * (x.ofLp i / ‖x‖) * (↑(g i).1 x * ↑f.1 x) + (fun x => x ^ 1)⁻¹ ‖x‖ * (↑((g i).2 i) x / ‖x‖ * ↑f.1 x + ↑(g i).1 x * (↑(f.2 i) x / ‖x‖)) = … - q i x
    simp [q,e]; /-> ⊢ -1 / ‖x‖ ^ 2 * (x.ofLp i / ‖x‖) * (↑(u.2 i) x * ↑f.1 x) + ‖x‖⁻¹ * (↑((g i).2 i) x / ‖x‖ * ↑f.1 x + ↑(u.2 i) x * (↑(f.2 i) x / ‖x‖)) = … - (x.ofLp i / ‖x‖ * ((‖x‖ ^ 2)⁻¹ * (↑(u.2 i) x * ↑f.1 x)) - (‖x‖ ^ 2)⁻¹ * (↑((g i).2 i) x * ↑f.1 x)) -/ ring
  simp only [ha_eq,Z,W0_eq]
  --> ⊢ (∑ x, ∫ (x_1 : Space), q x x_1) + 4.84 * ∫ (x : Space), ↑u.1 x * ↑f.1 x = (hb w) f
  rw [←integral_finset_sum _ fun i _ => J i,←integral_const_mul,←integral_add (integrable_finset_sum _ fun i _ => J i) (((dd _).mul (dd _)).int.const_mul _)]
  --> ⊢ ∫ (a : Space), ∑ i, q i a + 4.84 * (↑u.1 a * ↑f.1 a) = (hb w) f
  refine (integral_congr_ae ?_).trans (W1_eq 0 w.1 f.1).symm
  --> ⊢ (fun a => ∑ i, q i a + 4.84 * (↑u.1 a * ↑f.1 a)) =ᵐ[volume] fun a => ‖a - 0‖⁻¹ * (↑w.1 a * ↑f.1 a)
  filter_upwards [ane 0] with x n; rw [sub_zero] at *
  --> x : Space;  n : ‖x‖ ≠ 0  ⊢ ∑ i, q i x + 4.84 * (↑u.1 x * ↑f.1 x) = ‖x‖⁻¹ * (↑w.1 x * ↑f.1 x)
  rw [←mul_div_cancel_left₀ (w.1.1 x) n,←h x n]; simp only [q,Fin.sum_univ_three]; field_simp
def lap (P : Po) : Po := ∑ i, (P.pderiv i).pderiv i
def eul (P : Po) : Po := ∑ i, .X i*P.pderiv i
lemma pr2 (i) : rr2.pderiv i = 2*.X i := by fin_cases i <;> simp [rr2]
lemma hu_D (P Q) (f) (hf : f ∈ HU) : ha (hu P Q) f = hb (hu ((4.4:ℝ)•(eul P+P)-(2:ℝ)•(eul Q+Q)-rr2*lap Q) ((4.4:ℝ)•(eul Q+(2:ℝ)•Q)-lap P)) f := by
  refine green _ f hf (fun i => hu (.X i*(Q-(2.2:ℝ)•P)+rr2*Q.pderiv i) (P.pderiv i-(2.2:ℝ)•(.X i*Q))) (fun _ => hu_U _ _) (fun _ => rfl) _ fun x n => ?_
  --> x : Space;  n : ‖x‖ ≠ 0
  --> ⊢ ∑ i, (x.ofLp i / ‖x‖ * ↑((hu P Q).2 i) x - ↑((hu (MvPolynomial.X i * (Q - 2.2 • P) + rr2 * (MvPolynomial.pderiv i) Q) ((MvPolynomial.pderiv i) P - 2.2 • (MvPolynomial.X i * Q))).2 i) x) + 4.84 * ‖x‖ ^ 2 * ↑(hu P Q).1 x = ‖x‖ * ↑….1 x
  have := nsq x
  --> this : ‖x‖ ^ 2 = x.ofLp 0 ^ 2 + x.ofLp 1 ^ 2 + x.ofLp 2 ^ 2
  simp [hu,evr,pr2,lap,eul,Fin.sum_univ_three,map_ofNat,show (2.2:ℝ)=11/5 by norm_num,show (4.4:ℝ)=22/5 by norm_num,show (4.84:ℝ)=121/25 by norm_num]
  linear_combination (norm:=(field_simp; ring)) (-(ex x*((ev x Q-11/5*ev x P)*(1/‖x‖+11/5)-121/25*‖x‖*ev x Q)))*this
def hl (k : Bool) : Po →ₗ[ℝ] HV := ⟨⟨fun P => if k then hu 0 P else hu P 0,fun P Q => by cases k <;> ext <;> simp [hu] <;> ring⟩,fun c P => by cases k <;> ext <;> simp [hu] <;> ring⟩
def Ix (n : ℕ) : Finset (Bool×ℕ×ℕ×ℕ) := (univ ×ˢ range n ×ˢ range n ×ˢ range n).filter fun a => a.1.toNat+(a.2.1+a.2.2.1+a.2.2.2)<n
lemma mIx (n a) : a ∈ Ix n ↔ a.1.toNat+(a.2.1+a.2.2.1+a.2.2.2)<n := by simp only [Ix,mem_filter,mem_product,mem_univ,mem_range,true_and]; /-> ⊢ (a.2.1 < n ∧ a.2.2.1 < n ∧ a.2.2.2 < n) ∧ … ↔ a.1.toNat + (a.2.1 + a.2.2.1 + a.2.2.2) < n -/ omega
def hg (a : Bool×ℕ×ℕ×ℕ) := hl a.1 (.X 0^a.2.1*.X 1^a.2.2.1*.X 2^a.2.2.2)
def HF (n) := Submodule.span ℝ (hg '' Ix n)
lemma mHF (k : Bool) {P : Po} {n} (h : ∀ s ∈ P.support, k.toNat+(s 0+s 1+s 2)<n) : hl k P ∈ HF n := by
  rw [P.as_sum,map_sum]; refine sum_mem fun s hs => ?_
  --> s : Fin 3 →₀ ℕ;  hs : s ∈ MvPolynomial.support P
  --> ⊢ (hl k) ((MvPolynomial.monomial s) (MvPolynomial.coeff s P)) ∈ HF n
  rw [MvPolynomial.monomial_eq,←MvPolynomial.smul_eq_C_mul,map_smul]
  --> ⊢ MvPolynomial.coeff s P • (hl k) (s.prod fun n e => MvPolynomial.X n ^ e) ∈ HF n
  exact Submodule.smul_mem _ _ (Submodule.subset_span ⟨(k,s 0,s 1,s 2),(mIx _ _).2 (h s hs),by simp [hg,Fin.prod_univ_three]⟩)
lemma mHF' (k : Bool) {P : Po} {n d} (h : P.IsHomogeneous d) (l : k.toNat+d<n) : hl k P ∈ HF n := mHF k fun s hs => by
  --> ⊢ k.toNat + (s 0 + s 1 + s 2) < n
  have := h (MvPolynomial.mem_support_iff.1 hs)
  --> this : (Finsupp.weight 1) s = d
  simp [Finsupp.weight_apply,Finsupp.sum_fintype,Fin.sum_univ_three] at this; /-> this : s 0 + s 1 + s 2 = d -/ omega
lemma lap_h {P : Po} {d} (h : P.IsHomogeneous d) : lap P = 0 ∨ 2 ≤ d ∧ (lap P).IsHomogeneous (d-1-1) := by
  by_cases l : 2 ≤ d
  · exact .inr ⟨l,.sum _ _ _ fun i _ => h.pderiv.pderiv⟩
  refine .inl (sum_eq_zero fun i _ => ?_)
  have := h.pderiv (i:=i)
  rw [show d-1=0 by omega,←MvPolynomial.totalDegree_zero_iff_isHomogeneous,MvPolynomial.totalDegree_eq_zero_iff_eq_C] at this
  rw [this]; simp
lemma hstep (k : Bool) {P : Po} {d} (h : P.IsHomogeneous d) : ∃ v ∈ HF (k.toNat+d), ∀ f ∈ HU, ha (hl k P) f = hb ((4.4*((k.toNat+d:ℕ)+1):ℝ)•hl k P+v) f := by
  have e : eul P = d•P := h.sum_X_mul_pderiv
  have e0 : eul 0 = 0 := by simp [eul]
  have l0 : lap 0 = 0 := by simp [lap]
  have r : rr2.IsHomogeneous 2 := ((MvPolynomial.isHomogeneous_X_pow _ _).add (MvPolynomial.isHomogeneous_X_pow _ _)).add (MvPolynomial.isHomogeneous_X_pow _ _)
  have c (u v f : HV) (h : u.1=v.1) : hb u f = hb v f := congrArg (W1 0 · f.1) h
  cases k
  --> ⊢ ∃ v ∈ HF (false.toNat + d), ∀ f ∈ HU, (ha ((hl false) P)) f = (hb ((4.4 * (↑(false.toNat + d) + 1)) • (hl false) P + v)) f
  · refine ⟨-hl true (lap P),neg_mem ?_,fun f hf => (hu_D P 0 f hf).trans (c _ _ _ ?_)⟩
    --> ⊢ (hl true) (lap P) ∈ HF (false.toNat + d)
    · obtain z|⟨l,z⟩ := lap_h h
      --> z : lap P = 0
      · simp [z]
      --> l : 2 ≤ d;  z : MvPolynomial.IsHomogeneous (lap P) (d - 1 - 1)
      · exact mHF' _ z (by simp; /-> ⊢ 1 + (d - 1 - 1) < d -/ omega)
    --> f : HV;  hf : f ∈ HU
    --> ⊢ (hu (4.4 • (eul P + P) - 2 • (eul 0 + 0) - rr2 * lap 0) (4.4 • (eul 0 + 2 • 0) - lap P)).1 = (… + -(hl true) (lap P)).1
    · ext; simp [hl,hu,e,e0,l0]; /-> x✝ : Space  ⊢ 4.4 * (↑d * (ev x✝) P * ex x✝) + 4.4 * ((ev x✝) P * ex x✝) = 4.4 * (↑d + 1) * ((ev x✝) P * ex x✝) -/ ring
  --> ⊢ ∃ v ∈ HF (true.toNat + d), ∀ f ∈ HU, (ha ((hl true) P)) f = (hb ((4.4 * (↑(true.toNat + d) + 1)) • (hl true) P + v)) f
  · refine ⟨(-2*(d+1):ℝ)•hl false P-hl false (rr2*lap P),sub_mem (Submodule.smul_mem _ _ (mHF' _ h (by simp))) ?_,fun f hf => (hu_D 0 P f hf).trans (c _ _ _ ?_)⟩
    --> ⊢ (hl false) (rr2 * lap P) ∈ HF (true.toNat + d)
    · obtain z|⟨l,z⟩ := lap_h h
      --> z : lap P = 0
      · simp [z]
      --> l : 2 ≤ d;  z : MvPolynomial.IsHomogeneous (lap P) (d - 1 - 1)
      · exact mHF' _ (r.mul z) (by simp; /-> ⊢ 2 + (d - 1 - 1) < 1 + d -/ omega)
    --> f : HV;  hf : f ∈ HU
    --> ⊢ (hu (4.4 • (eul 0 + 0) - 2 • (eul P + P) - rr2 * lap P) (4.4 • (eul P + 2 • P) - lap 0)).1 = (… + ((-2 * (↑d + 1)) • (hl false) P - (hl false) (rr2 * lap P))).1
    · ext; simp [hl,hu,e,e0,l0]; /-> x✝ : Space  ⊢ -(2 * ((ev x✝) P * ex x✝)) + -(2 * (↑d * (ev x✝) P * ex x✝)) - (ev x✝) rr2 * (ev x✝) (lap P) * ex x✝ + (4.4 * (‖x✝‖ * (↑d * (ev x✝) P * ex x✝)) + 4.4 * (2 * (‖x✝‖ * ((ev x✝) P * ex x✝)))) = 4.4 * (1 + ↑d + 1) * (‖x✝‖ * ((ev x✝) P * ex x✝)) + (-(2 * (↑d + 1) * ((ev x✝) P * ex x✝)) - (ev x✝) rr2 * (ev x✝) (lap P) * ex x✝) -/ ring
lemma HFm : Monotone HF := fun _ _ h => Submodule.span_mono (Set.image_mono fun _ k => (mIx _ _).2 (((mIx _ _).1 k).trans_le h))
lemma hyd0 (n) (f) (hf : f ∈ HU) (o : ∀ a ∈ Ix n, hb (hg a) f = 0) : 4.4*(n+1)*hb f f ≤ ha f f := by
  refine le_of_forall_pos_le_add fun ε he => ?_
  --> ε : ℝ;  he : 0 < ε  ⊢ 4.4 * (↑n + 1) * (hb f) f ≤ (ha f) f + ε
  obtain ⟨P,hP⟩ := dens f.1 (ε:=ε/(4.4*(n+1))) (by positivity)
  --> P : Po;  hP : ((W1 0) (f.1 - pe P)) (f.1 - pe P) < ε / (4.4 * (↑n + 1))
  have := ladder ha hb (fun x y => by simp only [ha_eq,W2_eq,W0_eq,mul_comm]) (fun x y => wB_s (wtk 0 one_le_two) x.1 y.1)
    (fun x => by rw [ha_eq]; exact add_nonneg (sum_nonneg fun _ _ => W2_p _ _) (mul_nonneg (by norm_num) (W0_p _))) (fun x => W1_p 0 x.1) HU HF
    (fun n => Submodule.span_le.2 (by rintro _ ⟨⟨_|_,a⟩,_,rfl⟩ <;> exact hu_U _ _)) HFm (fun n => Submodule.fg_span ((Ix n).finite_toSet.image _)) ?_
    (P.support.sup (fun s => s 0+s 1+s 2)+1) n f hf (fun u hu => (Submodule.span_le (p:=LinearMap.ker (hb.flip f))).2 (by rintro _ ⟨a,h,rfl⟩; exact o a h) hu) (hl false P)
    (mHF _ fun s hs => by have := le_sup (f:=fun s : Fin 3 →₀ ℕ => s 0+s 1+s 2) hs; simp only [Bool.toNat_false] at *; omega) _ (by positivity) le_rfl
  --> this : 4.4 * (↑n + 1) * ((hb f) f - (hb (f - (hl false) P)) (f - (hl false) P)) ≤ (ha f) f
  · have e : hb (f-hl false P) (f-hl false P) = W1 0 (f.1-pe P) (f.1-pe P) := by simp [hb,hl,hu]
    rw [lt_div_iff₀ (by positivity),←e] at hP; /-> hP : (hb (f - (hl false) P)) (f - (hl false) P) * (4.4 * (↑n + 1)) < ε -/ linarith
  --> ⊢ ∀ (n : ℕ), ∀ u ∈ HF (n + 1), ∃ v ∈ HF n, ∀ f ∈ HU, (ha u) f = 4.4 * (↑n + 1) * (hb u) f + (hb v) f
  intro n u hu
  --> o : ∀ a ∈ Ix n✝, (hb (hg a)) f = 0;  hP : ((W1 0) (f.1 - pe P)) (f.1 - pe P) < ε / (4.4 * (↑n✝ + 1))
  --> u : HV;  hu : u ∈ HF (n + 1)
  induction hu using Submodule.span_induction with
  --> ⊢ ∃ v ∈ HF n, ∀ f ∈ HU, (ha 0) f = 4.4 * (↑n + 1) * (hb 0) f + (hb v) f
  | zero => exact ⟨0,by simp⟩
  | add x y _ _ h k =>
    --> x y : HV;  hx✝ : x ∈ Submodule.span ℝ (hg '' ↑(Ix (n + 1)))
    --> hy✝ : y ∈ Submodule.span ℝ (hg '' ↑(Ix (n + 1)))
    --> h : ∃ v ∈ HF n, ∀ f ∈ HU, (ha x) f = 4.4 * (↑n + 1) * (hb x) f + (hb v) f
    --> k : ∃ v ∈ HF n, ∀ f ∈ HU, (ha y) f = 4.4 * (↑n + 1) * (hb y) f + (hb v) f
    --> ⊢ ∃ v ∈ HF n, ∀ f ∈ HU, (ha (x + y)) f = 4.4 * (↑n + 1) * (hb (x + y)) f + (hb v) f
    obtain ⟨u,hu,H⟩ := h; obtain ⟨v,hv,K⟩ := k
    --> hu : u ∈ HF n;  H : ∀ f ∈ HU, (ha x) f = 4.4 * (↑n + 1) * (hb x) f + (hb u) f;  v : HV;  hv : v ∈ HF n
    --> K : ∀ f ∈ HU, (ha y) f = 4.4 * (↑n + 1) * (hb y) f + (hb v) f
    exact ⟨u+v,add_mem hu hv,fun f h => by simp [H f h,K f h]; /-> hf : f✝ ∈ HU;  o : ∀ a ∈ Ix n✝, (hb (hg a)) f✝ = 0;  hP : ((W1 0) (f✝.1 - pe P)) (f✝.1 - pe P) < ε / (4.4 * (↑n✝ + 1));  h : f ∈ HU  ⊢ 4.4 * (↑n + 1) * (hb x) f + (hb u) f + (4.4 * (↑n + 1) * (hb y) f + (hb v) f) = 4.4 * (↑n + 1) * ((hb x) f + (hb y) f) + ((hb u) f + (hb v) f) -/ ring⟩
  | smul c x _ h =>
    --> c : ℝ;  x : HV;  hx✝ : x ∈ Submodule.span ℝ (hg '' ↑(Ix (n + 1)))
    --> h : ∃ v ∈ HF n, ∀ f ∈ HU, (ha x) f = 4.4 * (↑n + 1) * (hb x) f + (hb v) f
    --> ⊢ ∃ v ∈ HF n, ∀ f ∈ HU, (ha (c • x)) f = 4.4 * (↑n + 1) * (hb (c • x)) f + (hb v) f
    obtain ⟨u,hu,H⟩ := h
    --> hu : u ∈ HF n;  H : ∀ f ∈ HU, (ha x) f = 4.4 * (↑n + 1) * (hb x) f + (hb u) f
    exact ⟨c•u,Submodule.smul_mem _ _ hu,fun f h => by simp [H f h]; /-> hf : f✝ ∈ HU;  o : ∀ a ∈ Ix n✝, (hb (hg a)) f✝ = 0;  hP : ((W1 0) (f✝.1 - pe P)) (f✝.1 - pe P) < ε / (4.4 * (↑n✝ + 1));  h : f ∈ HU  ⊢ c * (4.4 * (↑n + 1) * (hb x) f + (hb u) f) = 4.4 * (↑n + 1) * (c * (hb x) f) + c * (hb u) f -/ ring⟩
  | mem x h =>
    --> x : HV;  h : x ∈ hg '' ↑(Ix (n + 1))
    --> ⊢ ∃ v ∈ HF n, ∀ f ∈ HU, (ha x) f = 4.4 * (↑n + 1) * (hb x) f + (hb v) f
    obtain ⟨a,h,rfl⟩ := h
    --> a : Bool × ℕ × ℕ × ℕ;  h : a ∈ ↑(Ix (n + 1))
    --> ⊢ ∃ v ∈ HF n, ∀ f ∈ HU, (ha (hg a)) f = 4.4 * (↑n + 1) * (hb (hg a)) f + (hb v) f
    have X := MvPolynomial.isHomogeneous_X_pow (R:=ℝ) (σ:=Fin 3)
    --> X : ∀ (i : Fin 3) (n : ℕ), (MvPolynomial.X i ^ n).IsHomogeneous n
    obtain ⟨v,hv,H⟩ := hstep a.1 (((X 0 a.2.1).mul (X 1 a.2.2.1)).mul (X 2 a.2.2.2))
    --> v : HV;  hv : v ∈ HF (a.1.toNat + (a.2.1 + a.2.2.1 + a.2.2.2))
    --> H : ∀ f ∈ HU, (ha ((hl a.1) (MvPolynomial.X 0 ^ a.2.1 * MvPolynomial.X 1 ^ a.2.2.1 * MvPolynomial.X 2 ^ a.2.2.2))) f = (hb ((4.4 * (↑(a.1.toNat + (a.2.1 + a.2.2.1 + a.2.2.2)) + 1)) • (hl a.1) (MvPolynomial.X 0 ^ a.2.1 * MvPolynomial.X 1 ^ a.2.2.1 * MvPolynomial.X 2 ^ a.2.2.2) + v)) f
    obtain l|l := Nat.lt_succ_iff_lt_or_eq.1 ((mIx _ _).1 h)
    --> l : a.1.toNat + (a.2.1 + a.2.2.1 + a.2.2.2) < n
    · exact ⟨(4.4*((a.1.toNat+(a.2.1+a.2.2.1+a.2.2.2):ℕ)-n):ℝ)•hg a+v,add_mem (Submodule.smul_mem _ _ (Submodule.subset_span ⟨a,(mIx _ _).2 l,rfl⟩)) (HFm l.le hv),fun f h => by simp [hg,H f h]; /-> hf : f✝ ∈ HU;  o : ∀ a ∈ Ix n✝, (hb (hg a)) f✝ = 0;  hP : ((W1 0) (f✝.1 - pe P)) (f✝.1 - pe P) < ε / (4.4 * (↑n✝ + 1));  h : f ∈ HU  ⊢ (long) -/ ring⟩
    --> l : a.1.toNat + (a.2.1 + a.2.2.1 + a.2.2.2) = n
    · rw [l] at hv H; /-> hv : v ∈ HF n;  H : ∀ f ∈ HU, … = (hb ((4.4 * (↑n + 1)) • … + v)) f -/ exact ⟨v,hv,fun f h => by simp [hg,H f h]⟩
lemma hyd (n : ℕ) (a : Space) : ∃ L : NS Space →ₗ[ℝ] (Ix n → ℝ), ∀ f, L f = 0 → 4.4*(n+1)*W1 a (io f) (io f) ≤ Kin f f+4.84*W0 (io f) (io f) := by
  refine ⟨LinearMap.pi fun i => (W1 0 (hg i).1).comp (io.comp (sh a)),fun f h => ?_⟩
  --> f : ↥(NS Space);  h : (LinearMap.pi fun i => (W1 0) (hg ↑i).1 ∘ₗ io ∘ₗ sh a) f = 0
  have := hyd0 n (io (sh a f),fun i => tmul Tm.norm (de (ee i) (sh a f))) (fun i x n => (ld (nn (sh a f)).df _ _).to (by simp [n])) (fun i hi => congrFun h ⟨i,hi⟩)
  --> this : 4.4 * (↑n + 1) * (hb (io ((sh a) f), fun i => (tmul ⋯) ((de (ee i)) ((sh a) f)))) (io ((sh a) f), fun i => (tmul ⋯) ((de (ee i)) ((sh a) f))) ≤ (ha (io ((sh a) f), fun i => (tmul ⋯) ((de (ee i)) ((sh a) f)))) (io ((sh a) f), fun i => (tmul ⋯) ((de (ee i)) ((sh a) f)))
  rw [←Kin_sh a,Kin_eq]; rw [ha_eq] at this
  --> this : … ≤ ∑ i, ((W2 0) (….2 i)) (….2 i) + 4.84 * (W0 (io ((sh a) f), fun i => (tmul ⋯) ((de (ee i)) ((sh a) f))).1) (io ((sh a) f), fun i => (tmul ⋯) ((de (ee i)) ((sh a) f))).1
  --> ⊢ … ≤ ∑ i, (W0 ((de (ee i)) ((sh a) f))) ((de (ee i)) ((sh a) f)) + 4.84 * (W0 (io f)) (io f)
  convert this using 2
  --> ⊢ ((W1 a) (io f)) (io f) = (hb (io ((sh a) f), fun i => (tmul ⋯) ((de (ee i)) ((sh a) f)))) (io ((sh a) f), fun i => (tmul ⋯) ((de (ee i)) ((sh a) f)))
  · rw [W1_eq,←integral_add_right_eq_self _ a]; /-> ⊢ ∫ (x : Space), ‖x + a - a‖⁻¹ * (↑(io f) (x + a) * ↑(io f) (x + a)) ∂volume = … -/ simp [hb,W1_eq,sh_v]
  --> ⊢ … = ∑ i, ((W2 0) ((io ((sh a) f), fun i => (tmul ⋯) ((de (ee i)) ((sh a) f))).2 i)) ((io ((sh a) f), fun i => (tmul ⋯) ((de (ee i)) ((sh a) f))).2 i)
  · congr 1; ext i; apply integral_congr_ae; filter_upwards [ane 0] with x n
    --> this : 4.4 * (↑n✝ + 1) * … ≤ …;  i : Fin 3;  x : Space;  n : ‖x - 0‖ ≠ 0
    --> ⊢ 1 * (↑((de (ee i)) ((sh a) f)) x * ↑((de (ee i)) ((sh a) f)) x) = (‖x - 0‖ ^ 2)⁻¹ * (↑((tmul ⋯) ((de (ee i)) ((sh a) f))) x * ↑((tmul ⋯) ((de (ee i)) ((sh a) f))) x)
    simp only [sub_zero,tmul_v] at *; /-> this : … ≤ ∑ x, ((W2 0) ((tmul ⋯) ((de (ee x)) ((sh a) f)))) ((tmul ⋯) ((de (ee x)) ((sh a) f))) + 4.84 * (W0 (io ((sh a) f))) (io ((sh a) f));  n : ‖x‖ ≠ 0  ⊢ … = (‖x‖ ^ 2)⁻¹ * (‖x‖ * ↑((de (ee i)) ((sh a) f)) x * (‖x‖ * ↑((de (ee i)) ((sh a) f)) x)) -/ field_simp
  --> ⊢ 4.84 * (W0 (io f)) (io f) = 4.84 * (W0 (io ((sh a) f), fun i => (tmul ⋯) ((de (ee i)) ((sh a) f))).1) (io ((sh a) f), fun i => (tmul ⋯) ((de (ee i)) ((sh a) f))).1
  · rw [W0_eq,←integral_add_right_eq_self _ a]; /-> ⊢ 4.84 * ∫ (x : Space), ↑(io f) (x + a) * ↑(io f) (x + a) ∂volume = … -/ simp [W0_eq,sh_v]
end
section
open Numerics
lemma mo0 : mo 0 = 1 := by rw [mo]; simp
lemma mo1 : mo 1 = 0 := by rw [mo]; simp
lemma mo2 (n) : mo (n+2) = (n+1)*mo n := by rw [mo]; simp
lemma moo (n) : n%2=0 ∨ mo n = 0 := by
  induction n using Nat.twoStepInduction with
  --> ⊢ 0 % 2 = 0 ∨ mo 0 = 0
  | zero => simp
  --> ⊢ 1 % 2 = 0 ∨ mo 1 = 0
  | one => simp [mo1]
  --> h : n % 2 = 0 ∨ mo n = 0;  a✝ : (n + 1) % 2 = 0 ∨ mo (n + 1) = 0  ⊢ (n + 2) % 2 = 0 ∨ mo (n + 2) = 0
  | more n h _ => rcases h with h|h <;> simp [h,mo2]
lemma ig {p : ℝ} (h : 0<p) (n : ℕ) : Integrable fun x : ℝ => x^n*exp (-p*x^2) := …  -- left out, as it's much like another proof
lemma dga (p x : ℝ) (n : ℕ) : HasDerivAt (fun x => x^n*exp (-p*x^2)) (n*(x^(n-1)*exp (-p*x^2))-2*p*(x^(n+1)*exp (-p*x^2))) x :=
  ((hasDerivAt_pow n x).mul ((hasDerivAt_pow 2 x).const_mul (-p)).exp).congr_deriv (by simp; ring)
lemma gm0 {p : ℝ} (h : 0<p) (n : ℕ) : ∫ x : ℝ, x^n*exp (-p*x^2) = √(π/p)*mo n*(1/(2*p))^(n/2) := by
  have R (n : ℕ) := integral_eq_zero_of_hasDerivAt_of_integrable (dga p · n) (((ig h _).const_mul _).sub ((ig h _).const_mul _)) (ig h _)
  --> R : ∀ (n : ℕ), ∫ (x : ℝ), ↑n * (x ^ (n - 1) * rexp (-p * x ^ 2)) - 2 * p * (x ^ (n + 1) * rexp (-p * x ^ 2)) = 0
  simp only [integral_sub ((ig h _).const_mul _) ((ig h _).const_mul _),integral_const_mul,sub_eq_zero] at R
  --> R : ∀ (n : ℕ), ↑n * ∫ (a : ℝ), a ^ (n - 1) * rexp (-p * a ^ 2) = 2 * p * ∫ (a : ℝ), a ^ (n + 1) * rexp (-p * a ^ 2)
  induction n using Nat.twoStepInduction with
  --> ⊢ ∫ (x : ℝ), x ^ 0 * rexp (-p * x ^ 2) = √(π / p) * mo 0 * (1 / (2 * p)) ^ (0 / 2)
  | zero => simpa [mo0] using integral_gaussian p
  --> ⊢ ∫ (x : ℝ), x ^ 1 * rexp (-p * x ^ 2) = √(π / p) * mo 1 * (1 / (2 * p)) ^ (1 / 2)
  | one => simpa [mo1,h.ne'] using R 0
  | more n i _ =>
    --> i : ∫ (x : ℝ), x ^ n * rexp (-p * x ^ 2) = √(π / p) * mo n * (1 / (2 * p)) ^ (n / 2)
    --> a✝ : ∫ (x : ℝ), x ^ (n + 1) * rexp (-p * x ^ 2) = √(π / p) * mo (n + 1) * (1 / (2 * p)) ^ ((n + 1) / 2)
    --> ⊢ ∫ (x : ℝ), x ^ (n + 2) * rexp (-p * x ^ 2) = √(π / p) * mo (n + 2) * (1 / (2 * p)) ^ ((n + 2) / 2)
    apply mul_left_cancel₀ (a:=2*p) (by positivity)
    --> ⊢ 2 * p * … = 2 * p * (√(π / p) * mo (n + 2) * (1 / (2 * p)) ^ ((n + 2) / 2))
    rw [←R (n+1),Nat.add_sub_cancel,i,mo2,Nat.add_div_right _ two_pos,pow_succ]; push_cast; /-> ⊢ (↑n + 1) * (√(π / p) * mo n * (1 / (2 * p)) ^ (n / 2)) = 2 * p * (√(π / p) * ((↑n + 1) * mo n) * ((1 / (2 * p)) ^ (n / 2) * (1 / (2 * p)))) -/ field_simp
lemma int_lin {α ι : Type} [MeasurableSpace α] {μ : Measure α} (s : Finset ι) (c : ι → ℝ) {f : ι → α → ℝ} {g : α → ℝ} (h : ∀ i, Integrable (f i) μ) (e : ∀ x, g x = ∑ i ∈ s, c i*f i x) : ∫ x, g x ∂μ = ∑ i ∈ s, c i*∫ x, f i x ∂μ := by
  simp only [e]; rw [integral_finset_sum _ fun i _ => (h i).const_mul _]; /-> ⊢ ∑ i ∈ s, ∫ (a : α), c i * f i a ∂μ = ∑ i ∈ s, c i * ∫ (x : α), f i x ∂μ -/ simp only [integral_const_mul]
lemma scg {ι : Type} {s : Finset ι} {f g : ι → ℝ} (h : ∀ i ∈ s, f i = g i) : s.sum f = s.sum g := sum_congr rfl h
macro "sc" : tactic => `(tactic| repeat ((with_reducible_and_instances apply scg); intro _ _))
macro "sx" : tactic => `(tactic| simp only [Finset.mul_sum,Finset.sum_mul])
lemma gm1 {p : ℝ} (h : 0<p) (P : ℝ) (n : ℕ) : ∫ x : ℝ, x^n*exp (-p*(x-P)^2) = √(π/p)*∑ j ∈ range (n+1), cb n j*mo j*(1/(2*p))^(j/2)*P^(n-j) := by
  rw [←integral_add_right_eq_self _ P,int_lin (range (n+1)) (fun j => cb n j*P^(n-j)) (ig h)]
  --> ⊢ ∑ i ∈ range (n + 1), cb n i * P ^ (n - i) * ∫ (x : ℝ), x ^ i * rexp (-p * x ^ 2) = …
  · sx; sc; rw [gm0 h]; /-> a✝ : i✝ ∈ range (n + 1)  ⊢ cb n i✝ * P ^ (n - i✝) * (√(π / p) * mo i✝ * (1 / (2 * p)) ^ (i✝ / 2)) = √(π / p) * (cb n i✝ * mo i✝ * (1 / (2 * p)) ^ (i✝ / 2) * P ^ (n - i✝)) -/ ring
  --> ⊢ ∀ (x : ℝ), (x + P) ^ n * rexp (-p * (x + P - P) ^ 2) = ∑ i ∈ range (n + 1), cb n i * P ^ (n - i) * (x ^ i * rexp (-p * x ^ 2))
  · intro x; rw [add_sub_cancel_right,add_pow]; sx; sc; unfold cb; /-> x : ℝ;  a✝ : i✝ ∈ range (n + 1)  ⊢ x ^ i✝ * P ^ (n - i✝) * ↑(n.choose i✝) * rexp (-p * x ^ 2) = ↑(n.choose i✝) * P ^ (n - i✝) * (x ^ i✝ * rexp (-p * x ^ 2)) -/ ring
lemma i3 (f g h : ℝ → ℝ) : ∫ x : Space, f (x 0)*g (x 1)*h (x 2) = (∫ x, f x)*(∫ x, g x)*∫ x, h x := …  -- left out, as it's much like another proof
def zv (P : ℝ) : Space := !₂[0,0,P]
@[simp] lemma zv0 (P) : zv P 0 = 0 := rfl
@[simp] lemma zv1 (P) : zv P 1 = 0 := rfl
@[simp] lemma zv2 (P) : zv P 2 = P := rfl
def ga (p P : ℝ) (x : Space) := exp (-p*‖x-zv P‖^2)
lemma ga_eq (p P x) : ga p P x = exp (-p*x 0^2)*exp (-p*x 1^2)*exp (-p*(x 2-P)^2) := by simp [ga,nsq,←exp_add]; /-> ⊢ -(p * (x.ofLp 0 ^ 2 + x.ofLp 1 ^ 2 + (x.ofLp 2 - P) ^ 2)) = -(p * x.ofLp 0 ^ 2) + -(p * x.ofLp 1 ^ 2) + -(p * (x.ofLp 2 - P) ^ 2) -/ ring
def Mn (i j l : ℕ) (p P : ℝ) (x : Space) := x 0^i*x 1^j*x 2^l*ga p P x
lemma dMn {p} (h : 0<p) (i j l P) : Dec (Mn i j l p P) := ((((Tm.co 0).pow i).mul ((Tm.co 1).pow j)).mul ((Tm.co 2).pow l)).mulD (Dec.ga h _)
def cJ (n l : ℕ) (p P : ℝ) (j : ℕ) := cb l j*mo j*(1/(2*p))^(n+j/2)*P^(l-j)
lemma iMn {p} (h : 0<p) (i j l P) : ∫ x, Mn i j l p P x = √(π/p)^3*(mo i*mo j)*∑ k ∈ range (l+1), cJ ((i+j)/2) l p P k := by
  trans (∫ x:ℝ, x^i*exp (-p*x^2))*(∫ x:ℝ, x^j*exp (-p*x^2))*∫ x:ℝ, x^l*exp (-p*(x-P)^2)
  --> ⊢ ∫ (x : Space), Mn i j l p P x = ((∫ (x : ℝ), x ^ i * rexp (-p * x ^ 2)) * ∫ (x : ℝ), x ^ j * rexp (-p * x ^ 2)) * ∫ (x : ℝ), x ^ l * rexp (-p * (x - P) ^ 2)
  · rw [←i3]; congr 1; ext; rw [Mn,ga_eq]; /-> x✝ : Space  ⊢ x✝.ofLp 0 ^ i * x✝.ofLp 1 ^ j * x✝.ofLp 2 ^ l * (rexp (-p * x✝.ofLp 0 ^ 2) * rexp (-p * x✝.ofLp 1 ^ 2) * rexp (-p * (x✝.ofLp 2 - P) ^ 2)) = x✝.ofLp 0 ^ i * rexp (-p * x✝.ofLp 0 ^ 2) * (x✝.ofLp 1 ^ j * rexp (-p * x✝.ofLp 1 ^ 2)) * (x✝.ofLp 2 ^ l * rexp (-p * (x✝.ofLp 2 - P) ^ 2)) -/ ring
  --> ⊢ ((∫ (x : ℝ), x ^ i * rexp (-p * x ^ 2)) * ∫ (x : ℝ), x ^ j * rexp (-p * x ^ 2)) * ∫ (x : ℝ), x ^ l * rexp (-p * (x - P) ^ 2) = …
  rw [gm0 h,gm0 h,gm1 h]; obtain e|e := moo i
  --> e : i % 2 = 0
  --> ⊢ √(π / p) * mo i * (1 / (2 * p)) ^ (i / 2) * (√(π / p) * mo j * (1 / (2 * p)) ^ (j / 2)) * (√(π / p) * ∑ j ∈ range (l + 1), cb l j * mo j * (1 / (2 * p)) ^ (j / 2) * P ^ (l - j)) = …
  · rw [show (i+j)/2=i/2+j/2 by omega]; sx; sc; unfold cJ; /-> a✝ : i✝ ∈ range (l + 1)  ⊢ … * (√(π / p) * (cb l i✝ * mo i✝ * (1 / (2 * p)) ^ (i✝ / 2) * P ^ (l - i✝))) = √(π / p) ^ 3 * (mo i * mo j) * (cb l i✝ * mo i✝ * (1 / (2 * p)) ^ (i / 2 + j / 2 + i✝ / 2) * P ^ (l - i✝)) -/ ring
  --> e : mo i = 0
  --> ⊢ √(π / p) * mo i * (1 / (2 * p)) ^ (i / 2) * (√(π / p) * mo j * (1 / (2 * p)) ^ (j / 2)) * (√(π / p) * ∑ j ∈ range (l + 1), cb l j * mo j * (1 / (2 * p)) ^ (j / 2) * P ^ (l - j)) = …
  · simp [e]
lemma tilt {p} (h : 0<p) (i j l P) {σ : ℝ} (hs : 0<σ) : ∫ x : Space, exp (-(p*‖x‖^2)*(1/σ^2-1))*Mn i j l p P x = √(π/p)^3*(mo i*mo j)*∑ k ∈ range (l+1), cJ ((i+j)/2) l p P k*(σ^3*((σ^2)^((i+j)/2+k/2+(l-k))*exp (-(p*P^2)*(1-σ^2)))) := by
  trans ∫ x, exp (-(p*P^2)*(1-σ^2))*Mn i j l (p/σ^2) (P*σ^2) x
  --> ⊢ … = ∫ (x : Space), rexp (-(p * P ^ 2) * (1 - σ ^ 2)) * Mn i j l (p / σ ^ 2) (P * σ ^ 2) x
  · congr 1; ext x; simp only [Mn,mul_left_comm (exp _),ga,←exp_add]; congr 2; simp [nsq]; field_simp; /-> x : Space  ⊢ -((x.ofLp 0 ^ 2 + x.ofLp 1 ^ 2 + x.ofLp 2 ^ 2) * (1 - σ ^ 2)) + -(σ ^ 2 * (x.ofLp 0 ^ 2 + x.ofLp 1 ^ 2 + (x.ofLp 2 - P) ^ 2)) = -(σ ^ 2 * (1 - σ ^ 2) * P ^ 2) + -(x.ofLp 0 ^ 2 + x.ofLp 1 ^ 2 + (x.ofLp 2 - σ ^ 2 * P) ^ 2) -/ ring
  --> ⊢ ∫ (x : Space), rexp (-(p * P ^ 2) * (1 - σ ^ 2)) * Mn i j l (p / σ ^ 2) (P * σ ^ 2) x = …
  rw [integral_const_mul,iMn (by positivity),←div_mul,sqrt_mul (by positivity),sqrt_sq hs.le]; sx; sc
  --> a✝ : i✝ ∈ range (l + 1)
  --> ⊢ rexp (-(p * P ^ 2) * (1 - σ ^ 2)) * ((√(π / p) * σ) ^ 3 * (mo i * mo j) * cJ ((i + j) / 2) l (p / σ ^ 2) (P * σ ^ 2) i✝) = √(π / p) ^ 3 * (mo i * mo j) * (cJ ((i + j) / 2) l p P i✝ * (σ ^ 3 * ((σ ^ 2) ^ ((i + j) / 2 + i✝ / 2 + (l - i✝)) * rexp (-(p * P ^ 2) * (1 - σ ^ 2)))))
  rw [cJ,cJ,show 1/(2*(p/σ^2)) = 1/(2*p)*σ^2 by field_simp]; /-> ⊢ rexp (-(p * P ^ 2) * (1 - σ ^ 2)) * ((√(π / p) * σ) ^ 3 * (mo i * mo j) * (cb l i✝ * mo i✝ * (1 / (2 * p) * σ ^ 2) ^ ((i + j) / 2 + i✝ / 2) * (P * σ ^ 2) ^ (l - i✝))) = √(π / p) ^ 3 * (mo i * mo j) * (cb l i✝ * mo i✝ * (1 / (2 * p)) ^ ((i + j) / 2 + i✝ / 2) * P ^ (l - i✝) * …) -/ ring
lemma i01 (f : ℝ → ℝ) : ∫ t in Set.Ioo 0 1, f t = ∫ t in (0:ℝ)..1, f t := by rw [intervalIntegral.integral_of_le zero_le_one,integral_Ioc_eq_integral_Ioo]
lemma transf {p} (h : 0<p) (i j l P) {k} (hk : k ≤ 2) (c : ℝ) (hc : 0<c) (σ : ℝ → ℝ) (cs : Continuous σ) (ps : ∀ t ∈ Set.Ioo (0:ℝ) 1, 0<σ t)
    (H : ∀ r : ℝ, 0<r → ∫ t in Set.Ioo 0 1, c/σ t^3*exp (-(p*r^2)*(1/σ t^2-1)) = (r^k)⁻¹) :
    ∫ x : Space, (‖x‖^k)⁻¹*Mn i j l p P x = √(π/p)^3*(mo i*mo j)*∑ k ∈ range (l+1), cJ ((i+j)/2) l p P k*(c*∫ t in (0:ℝ)..1, (σ t^2)^((i+j)/2+k/2+(l-k))*exp (-(p*P^2)*(1-σ t^2))) := by
  have a : ∀ᵐ x : Space, 0<‖x‖ := by simpa using ane 0
  have D := dMn h i j l P; have := D.1
  --> D : Dec (Mn i j l p P);  this : Continuous (Mn i j l p P)
  trans ∫ x : Space, ∫ t in Set.Ioo 0 1, c/σ t^3*exp (-(p*‖x‖^2)*(1/σ t^2-1))*Mn i j l p P x
  --> ⊢ … = ∫ (x : Space), ∫ (t : ℝ) in Set.Ioo 0 1, c / σ t ^ 3 * rexp (-(p * ‖x‖ ^ 2) * (1 / σ t ^ 2 - 1)) * Mn i j l p P x
  · apply integral_congr_ae; filter_upwards [a] with x n; /-> x : Space;  n : 0 < ‖x‖  ⊢ (‖x‖ ^ k)⁻¹ * Mn i j l p P x = … -/ rw [integral_mul_const,H _ n]
  --> ⊢ ∫ (x : Space), ∫ (t : ℝ) in Set.Ioo 0 1, c / σ t ^ 3 * rexp (-(p * ‖x‖ ^ 2) * (1 / σ t ^ 2 - 1)) * Mn i j l p P x = …
  rw [integral_integral_swap]
  --> ⊢ ∫ (y : ℝ) in Set.Ioo 0 1, ∫ (x : Space), c / σ y ^ 3 * rexp (-(p * ‖x‖ ^ 2) * (1 / σ y ^ 2 - 1)) * Mn i j l p P x = …
  · simp only [←i01,←integral_const_mul]
    --> ⊢ … = √(π / p) ^ 3 * (mo i * mo j) * ∑ x ∈ range (l + 1), ∫ (a : ℝ) in Set.Ioo 0 1, cJ ((i + j) / 2) l p P x * (c * ((σ a ^ 2) ^ ((i + j) / 2 + x / 2 + (l - x)) * rexp (-(p * P ^ 2) * (1 - σ a ^ 2))))
    rw [←integral_finset_sum _ fun _ _ => (Continuous.integrableOn_Icc (by fun_prop)).mono_set Set.Ioo_subset_Icc_self,←integral_const_mul]
    --> ⊢ … = ∫ (a : ℝ) in Set.Ioo 0 1, √(π / p) ^ 3 * (mo i * mo j) * ∑ i_1 ∈ range (l + 1), cJ ((i + j) / 2) l p P i_1 * (c * ((σ a ^ 2) ^ ((i + j) / 2 + i_1 / 2 + (l - i_1)) * rexp (-(p * P ^ 2) * (1 - σ a ^ 2))))
    refine setIntegral_congr_fun measurableSet_Ioo fun t ht => ?_
    --> t : ℝ;  ht : t ∈ Set.Ioo 0 1
    --> ⊢ ∫ (x : Space), c / σ t ^ 3 * rexp (-(p * ‖x‖ ^ 2) * (1 / σ t ^ 2 - 1)) * Mn i j l p P x = √(π / p) ^ 3 * (mo i * mo j) * ∑ i_1 ∈ range (l + 1), cJ ((i + j) / 2) l p P i_1 * (c * ((σ t ^ 2) ^ ((i + j) / 2 + i_1 / 2 + (l - i_1)) * rexp (-(p * P ^ 2) * (1 - σ t ^ 2))))
    have := ps t ht
    --> this : 0 < σ t
    simp only [mul_assoc (c/_)]; rw [integral_const_mul,tilt h _ _ _ _ this]; sx; sc; /-> a✝ : i✝ ∈ range (l + 1)  ⊢ c / σ t ^ 3 * (√(π / p) ^ 3 * (mo i * mo j) * (cJ ((i + j) / 2) l p P i✝ * (σ t ^ 3 * ((σ t ^ 2) ^ ((i + j) / 2 + i✝ / 2 + (l - i✝)) * rexp (-(p * P ^ 2) * (1 - σ t ^ 2)))))) = √(π / p) ^ 3 * (mo i * mo j) * (cJ ((i + j) / 2) l p P i✝ * (c * ((σ t ^ 2) ^ ((i + j) / 2 + i✝ / 2 + (l - i✝)) * rexp (-(p * P ^ 2) * (1 - σ t ^ 2))))) -/ field_simp
  --> ⊢ Integrable (uncurry fun x t => …) (volume.prod (volume.restrict (Set.Ioo 0 1)))
  rw [integrable_prod_iff (by unfold uncurry; /-> ⊢ AEStronglyMeasurable (fun a => (fun x t => …) a.1 a.2) … -/ exact (by fun_prop : Measurable _).aestronglyMeasurable)]
  --> ⊢ (∀ᵐ (x : Space), Integrable (fun y => uncurry (fun x t => …) (x, y)) (volume.restrict (Set.Ioo 0 1))) ∧ Integrable (fun x => ∫ (y : ℝ) in Set.Ioo 0 1, ‖uncurry (fun x t => c / σ t ^ 3 * rexp (-(p * ‖x‖ ^ 2) * (1 / σ t ^ 2 - 1)) * Mn i j l p P x) (x, y)‖) volume
  constructor
  --> ⊢ ∀ᵐ (x : Space), …
  · filter_upwards [a] with x n; simp only [uncurry]
    --> x : Space;  n : 0 < ‖x‖
    --> ⊢ Integrable (fun y => c / σ y ^ 3 * rexp (-(p * ‖x‖ ^ 2) * (1 / σ y ^ 2 - 1)) * Mn i j l p P x) (volume.restrict (Set.Ioo 0 1))
    exact (Integrable.of_integral_ne_zero (by rw [H _ n]; positivity)).mul_const _
  --> ⊢ Integrable (fun x => ∫ (y : ℝ) in Set.Ioo 0 1, ‖uncurry (fun x t => c / σ t ^ 3 * rexp (-(p * ‖x‖ ^ 2) * (1 / σ t ^ 2 - 1)) * Mn i j l p P x) (x, y)‖) volume
  · refine (D.ik (k:=k) (by simpa)).norm.congr ?_
    --> ⊢ (fun a => ‖(‖a‖ ^ k)⁻¹ * Mn i j l p P a‖) =ᵐ[volume] fun x => …
    filter_upwards [a] with x n
    --> x : Space;  n : 0 < ‖x‖  ⊢ ‖(‖x‖ ^ k)⁻¹ * Mn i j l p P x‖ = …
    rw [norm_mul,norm_of_nonneg (by positivity),←H _ n,←integral_mul_const]
    --> ⊢ ∫ (a : ℝ) in Set.Ioo 0 1, c / σ a ^ 3 * rexp (-(p * ‖x‖ ^ 2) * (1 / σ a ^ 2 - 1)) * ‖Mn i j l p P x‖ = …
    refine setIntegral_congr_fun measurableSet_Ioo fun t ht => ?_
    --> t : ℝ;  ht : t ∈ Set.Ioo 0 1
    --> ⊢ … * ‖Mn i j l p P x‖ = ‖uncurry (fun x t => c / σ t ^ 3 * rexp (-(p * ‖x‖ ^ 2) * (1 / σ t ^ 2 - 1)) * Mn i j l p P x) (x, t)‖
    have := ps t ht
    --> this : 0 < σ t
    simp only [uncurry]; rw [norm_mul]; congr 1; /-> ⊢ c / σ t ^ 3 * rexp (-(p * ‖x‖ ^ 2) * (1 / σ t ^ 2 - 1)) = ‖c / σ t ^ 3 * rexp (-(p * ‖x‖ ^ 2) * (1 / σ t ^ 2 - 1))‖ -/ rw [norm_of_nonneg (by positivity)]
lemma sub01 (f d v g : ℝ → ℝ) (h : ∀ t, 0<t → t<1 → HasDerivAt f (d t) t ∧ 0<f t ∧ v (f t) = t) (k : ∀ s, 0<s → 0<v s ∧ v s<1 ∧ f (v s) = s) : ∫ t in Set.Ioo 0 1, |d t| *g (f t) = ∫ s in Set.Ioi 0, g s := by
  have : f '' Set.Ioo 0 1 = Set.Ioi 0 := Set.Subset.antisymm (by rintro _ ⟨t,a,rfl⟩; exact (h t a.1 a.2).2.1) fun s a => ⟨v s,⟨(k s a).1,(k s a).2.1⟩,(k s a).2.2⟩
  rw [←this,integral_image_eq_integral_abs_deriv_smul measurableSet_Ioo (fun t a => (h t a.1 a.2).1.hasDerivWithinAt) (Set.LeftInvOn.injOn (f₁':=v) fun t a => (h t a.1 a.2).2.2)]; /-> ⊢ ∫ (t : ℝ) in Set.Ioo 0 1, |d t| * g (f t) = ∫ (x : ℝ) in Set.Ioo 0 1, |d x| • g (f x) -/ rfl
lemma k2 {p r : ℝ} (h : 0<p) (hr : 0<r) : ∫ t in Set.Ioo 0 1, 2*p/t^3*exp (-(p*r^2)*(1/t^2-1)) = (r^2)⁻¹ := by
  have := sub01 (fun t => (t^2)⁻¹-1) (fun t => -(2/t^3)) (fun s => √(s+1)⁻¹) (fun s => p*exp (-(p*r^2)*s))
    (fun t a b => ⟨(((hasDerivAt_pow 2 t).inv (by positivity)).sub_const 1).congr_deriv (by simp; field_simp),by rw [sub_pos,one_lt_inv₀ (by positivity)]; nlinarith,by simp [a.le]⟩)
    (fun s a => ⟨by positivity,by rw [sqrt_lt' one_pos,one_pow]; exact inv_lt_one_of_one_lt₀ (by linarith),by rw [sq_sqrt (by positivity)]; /-> s : ℝ;  a : 0 < s  ⊢ (s + 1)⁻¹⁻¹ - 1 = s -/ simp⟩)
  --> this : ∫ (t : ℝ) in Set.Ioo 0 1, |(-(2 / t ^ 3))| * (p * rexp (-(p * r ^ 2) * ((t ^ 2)⁻¹ - 1))) = ∫ (s : ℝ) in Set.Ioi 0, p * rexp (-(p * r ^ 2) * s)
  rw [integral_const_mul,integral_exp_mul_Ioi (by simp; positivity)] at this
  --> this : … = p * (-rexp (-(p * r ^ 2) * 0) / -(p * r ^ 2))
  refine (setIntegral_congr_fun measurableSet_Ioo fun t ⟨a,b⟩ => ?_).trans (this.trans (by simp; /-> ⊢ p * ((r ^ 2)⁻¹ * p⁻¹) = (r ^ 2)⁻¹ -/ field_simp))
  --> t : ℝ;  x✝ : t ∈ Set.Ioo 0 1;  a : 0 < t;  b : t < 1
  --> ⊢ … = |(-(2 / t ^ 3))| * (p * rexp (-(p * r ^ 2) * ((t ^ 2)⁻¹ - 1)))
  rw [abs_neg,abs_of_pos (by positivity),one_div]; /-> ⊢ 2 * p / t ^ 3 * … = 2 / t ^ 3 * (p * rexp (-(p * r ^ 2) * ((t ^ 2)⁻¹ - 1))) -/ ring
lemma k1 {p r : ℝ} (h : 0<p) (hr : 0<r) : ∫ t in Set.Ioo 0 1, 2*√p/spi/√(1-t^2)^3*exp (-(p*r^2)*(1/√(1-t^2)^2-1)) = (r^1)⁻¹ := by
  have := sub01 (fun t => t/√(1-t^2)) (fun t => 1/√(1-t^2)^3) (fun s => sin (arctan s)) (fun s => 2*√p/spi*exp (-(p*r^2)*s^2))
    (fun t a b => by
      --> t : ℝ;  a : 0 < t;  b : t < 1
      --> ⊢ HasDerivAt (fun t => t / √(1 - t ^ 2)) (1 / √(1 - t ^ 2) ^ 3) t ∧ 0 < t / √(1 - t ^ 2) ∧ sin (arctan (t / √(1 - t ^ 2))) = t
      have q : 0<1-t^2 := by nlinarith
      refine ⟨((hasDerivAt_id t).div (((hasDerivAt_pow 2 t).const_sub 1).sqrt q.ne') (by positivity)).congr_deriv (by simp; field_simp; linarith [sq_sqrt q.le]),by positivity,?_⟩
      --> ⊢ sin (arctan (t / √(1 - t ^ 2))) = t
      rw [←arcsin_eq_arctan ⟨by linarith,b⟩,sin_arcsin (by linarith) b.le])
    (fun s a => ⟨by simpa,by nlinarith [cos_arctan_pos s,sin_sq_add_cos_sq (arctan s)],by rw [←cos_sq',sqrt_sq (cos_arctan_pos s).le,←tan_eq_sin_div_cos,tan_arctan]⟩)
  --> this : ∫ (t : ℝ) in Set.Ioo 0 1, |1 / √(1 - t ^ 2) ^ 3| * (2 * √p / spi * rexp (-(p * r ^ 2) * (t / √(1 - t ^ 2)) ^ 2)) = ∫ (s : ℝ) in Set.Ioi 0, 2 * √p / spi * rexp (-(p * r ^ 2) * s ^ 2)
  rw [integral_const_mul,integral_gaussian_Ioi] at this
  --> this : … = 2 * √p / spi * (√(π / (p * r ^ 2)) / 2)
  refine (setIntegral_congr_fun measurableSet_Ioo fun t ⟨a,b⟩ => ?_).trans (this.trans (by simp [spi,h.le,hr.le,pi_pos.le]; /-> ⊢ 2 * √p / √π * (√π / (√p * r) / 2) = r⁻¹ -/ field_simp))
  --> t : ℝ;  x✝ : t ∈ Set.Ioo 0 1;  a : 0 < t;  b : t < 1
  --> ⊢ … = |1 / √(1 - t ^ 2) ^ 3| * (2 * √p / spi * rexp (-(p * r ^ 2) * (t / √(1 - t ^ 2)) ^ 2))
  have q : 0<1-t^2 := by nlinarith
  rw [abs_of_pos (by positivity),div_pow,sq_sqrt q.le,show 1/(1-t^2)-1=t^2/(1-t^2) by field_simp; ring]; /-> ⊢ 2 * √p / spi / √(1 - t ^ 2) ^ 3 * rexp (-(p * r ^ 2) * (t ^ 2 / (1 - t ^ 2))) = 1 / √(1 - t ^ 2) ^ 3 * (2 * √p / spi * rexp (-(p * r ^ 2) * (t ^ 2 / (1 - t ^ 2)))) -/ ring
lemma Fz_eq (T) : Fz T = boys 0 T := by
  simp only [Fz]; split_ifs with h; swap; /-> h : ¬1e-6 < T  ⊢ boys 0 T = boys 0 T -/ rfl
  --> h : 1e-6 < T  ⊢ spi / (2 * √T) * erf √T = boys 0 T
  have h : 0<T := by linarith
  have := intervalIntegral.integral_comp_mul_left (fun t => exp (-t^2)) (a:=0) (b:=1) (sqrt_pos.2 h).ne'
  --> this : ∫ (x : ℝ) in 0..1, rexp (-(√T * x) ^ 2) = (√T)⁻¹ • ∫ (x : ℝ) in √T * 0..√T * 1, rexp (-x ^ 2)
  simp [mul_pow,h.le] at this; simp [boys,Numerics.erf,this,spi]; field_simp
lemma Fb_eq (n T) : Fb n T (Fz T) (exp (-T)) = boys n T := by
  rw [Fb,Fz_eq]; split_ifs with z h; rw [z]; swap; /-> z : ¬n = 0;  h : ¬↑(n * n * n) < 10000 * T  ⊢ boys n T = boys n T -/ rfl
  --> z : ¬n = 0;  h : ↑(n * n * n) < 10000 * T  ⊢ Fu n T (boys 0 T) (rexp (-T)) = boys n T
  have p : 0<T := by linarith [(n*n*n).cast_nonneg (α:=ℝ)]
  clear z h
  induction n with
  --> ⊢ Fu 0 T (boys 0 T) (rexp (-T)) = boys 0 T
  | zero => rw [Fu]; /-> ⊢ (if 0 = 0 then boys 0 T else (↑(2 * 0 - 1) * Fu (0 - 1) T (boys 0 T) (rexp (-T)) - rexp (-T)) / (2 * T)) = boys 0 T -/ simp
  | succ n i =>
    --> i : Fu n T (boys 0 T) (rexp (-T)) = boys n T  ⊢ Fu (n + 1) T (boys 0 T) (rexp (-T)) = boys (n + 1) T
    have := intervalIntegral.integral_eq_sub_of_hasDerivAt (a:=0) (b:=1) (fun x _ => dga T x (2*n+1)) (Continuous.intervalIntegrable (by fun_prop) _ _)
    --> this : ∫ (y : ℝ) in 0..1, ↑(2 * n + 1) * (y ^ (2 * n + 1 - 1) * rexp (-T * y ^ 2)) - 2 * T * (y ^ (2 * n + 1 + 1) * rexp (-T * y ^ 2)) = 1 ^ (2 * n + 1) * rexp (-T * 1 ^ 2) - 0 ^ (2 * n + 1) * rexp (-T * 0 ^ 2)
    rw [intervalIntegral.integral_sub (Continuous.intervalIntegrable (by fun_prop) _ _) (Continuous.intervalIntegrable (by fun_prop) _ _)] at this
    --> this : (∫ (x : ℝ) in 0..1, ↑(2 * n + 1) * (x ^ (2 * n + 1 - 1) * rexp (-T * x ^ 2))) - ∫ (x : ℝ) in 0..1, 2 * T * (x ^ (2 * n + 1 + 1) * rexp (-T * x ^ 2)) = …
    simp only [intervalIntegral.integral_const_mul] at this
    change _*boys n T-_*boys (n+1) T=_ at this
    --> this : ↑(2 * n + 1) * boys n T - 2 * T * boys (n + 1) T = …
    rw [Fu]; simp [i,show 2*(n+1)-1=2*n+1 by omega] at this ⊢; field_simp; /-> this : (2 * ↑n + 1) * boys n T - 2 * T * boys (n + 1) T = rexp (-T)  ⊢ (2 * ↑n + 1) * boys n T - rexp (-T) = 2 * T * boys (n + 1) T -/ linarith
def JJ (k n l : ℕ) (p P : ℝ) := Jr k n l p P (Fz (p*P^2)) (exp (-(p*P^2)))
lemma JJb {k} (h : k<3) (n l p P) : JJ k n l p P = ∑ j ∈ range (l+1), cJ n l p P j*Bk k (n+j/2+(l-j)) p (p*P^2) (Fz (p*P^2)) (exp (-(p*P^2))) := by
  rw [JJ,Jr,if_pos h]; refine sum_congr rfl fun j _ => ?_; /-> j : ℕ;  x✝ : j ∈ range (l + 1)  ⊢ (if j % 2 = 1 then 0 else cb l j * mo j * (1 / (2 * p)) ^ (n + j / 2) * P ^ (l - j) * …) = cJ n l p P j * Bk k (n + j / 2 + (l - j)) p (p * P ^ 2) (Fz (p * P ^ 2)) (rexp (-(p * P ^ 2))) -/ obtain e|e := moo j <;> simp [e,cJ]
lemma JJs (k n l p P) : JJ (k+3) n l p P = (2*n+2)*JJ (k+1) (n+1) l p P+JJ (k+1) n (l+2) p P := by rw [JJ,Jr]; /-> ⊢ (if k + 3 < 3 then ∑ j ∈ range (l + 1), if j % 2 = 1 then 0 else cb l j * mo j * (1 / (2 * p)) ^ (n + j / 2) * P ^ (l - j) * Bk (k + 3) (n + j / 2 + (l - j)) p (p * P ^ 2) (Fz (p * P ^ 2)) (rexp (-(p * P ^ 2))) else ↑(2 * n + 2) * Jr (k + 3 - 2) (n + 1) l p P (Fz (p * P ^ 2)) (rexp (-(p * P ^ 2))) + Jr (k + 3 - 2) n (l + 2) p P (Fz (p * P ^ 2)) (rexp (-(p * P ^ 2)))) = … -/ simp [JJ]
lemma iJ {p} (h : 0<p) (k i j l P) : Integrable fun x : Space => (‖x‖^2)⁻¹*(‖x‖^k*Mn i j l p P x) := ((Tm.norm.pow k).mulD (dMn h i j l P)).ik (by simp)
lemma JJ_eq {p} (h : 0<p) (P) : ∀ k i j l, ∫ x : Space, (‖x‖^2)⁻¹*(‖x‖^k*Mn i j l p P x) = √(π/p)^3*(mo i*mo j)*JJ k ((i+j)/2) l p P
  | 0,i,j,l => by
    --> ⊢ ∫ (x : Space), (‖x‖ ^ 2)⁻¹ * (‖x‖ ^ 0 * Mn i j l p P x) = √(π / p) ^ 3 * (mo i * mo j) * JJ 0 ((i + j) / 2) l p P
    simp only [pow_zero,one_mul]
    --> ⊢ ∫ (x : Space), (‖x‖ ^ 2)⁻¹ * Mn i j l p P x = √(π / p) ^ 3 * (mo i * mo j) * JJ 0 ((i + j) / 2) l p P
    rw [transf h i j l P le_rfl (2*p) (by positivity) id continuous_id (fun _ h => h.1) (fun r => k2 h),JJb (by simp)]; congr 1; sc; congr 1
    --> a✝ : i✝ ∈ range (l + 1)
    --> ⊢ 2 * p * ∫ (t : ℝ) in 0..1, (id t ^ 2) ^ ((i + j) / 2 + i✝ / 2 + (l - i✝)) * rexp (-(p * P ^ 2) * (1 - id t ^ 2)) = Bk 0 ((i + j) / 2 + i✝ / 2 + (l - i✝)) p (p * P ^ 2) (Fz (p * P ^ 2)) (rexp (-(p * P ^ 2)))
    simp only [Bk,if_true,boys,←intervalIntegral.integral_const_mul,id]; congr 1; ext t
    --> t : ℝ
    --> ⊢ 2 * p * ((t ^ 2) ^ ((i + j) / 2 + i✝ / 2 + (l - i✝)) * rexp (-(p * P ^ 2) * (1 - t ^ 2))) = 2 * p * rexp (-(p * P ^ 2)) * (t ^ (2 * ((i + j) / 2 + i✝ / 2 + (l - i✝))) * rexp (- -(p * P ^ 2) * t ^ 2))
    rw [mul_one_sub,sub_eq_add_neg,exp_add]; /-> ⊢ 2 * p * (… * (rexp (-(p * P ^ 2)) * rexp (-(-(p * P ^ 2) * t ^ 2)))) = … -/ ring_nf
  | 1,i,j,l => by
    --> ⊢ ∫ (x : Space), (‖x‖ ^ 2)⁻¹ * (‖x‖ ^ 1 * Mn i j l p P x) = √(π / p) ^ 3 * (mo i * mo j) * JJ 1 ((i + j) / 2) l p P
    trans ∫ x : Space, (‖x‖^1)⁻¹*Mn i j l p P x
    --> ⊢ ∫ (x : Space), (‖x‖ ^ 2)⁻¹ * (‖x‖ ^ 1 * Mn i j l p P x) = ∫ (x : Space), (‖x‖ ^ 1)⁻¹ * Mn i j l p P x
    · congr 1; ext; /-> x✝ : Space  ⊢ (‖x✝‖ ^ 2)⁻¹ * (‖x✝‖ ^ 1 * Mn i j l p P x✝) = (‖x✝‖ ^ 1)⁻¹ * Mn i j l p P x✝ -/ field_simp
    --> ⊢ ∫ (x : Space), (‖x‖ ^ 1)⁻¹ * Mn i j l p P x = √(π / p) ^ 3 * (mo i * mo j) * JJ 1 ((i + j) / 2) l p P
    rw [transf h i j l P one_le_two (2*√p/spi) (by unfold spi; positivity) (fun t => √(1-t^2)) (by fun_prop) (fun _ h => sqrt_pos.2 (by nlinarith [h.1,h.2])) (fun r => k1 h),JJb (by simp)]; congr 1; sc; congr 1
    --> a✝ : i✝ ∈ range (l + 1)
    --> ⊢ 2 * √p / spi * ∫ (t : ℝ) in 0..1, (√(1 - t ^ 2) ^ 2) ^ ((i + j) / 2 + i✝ / 2 + (l - i✝)) * rexp (-(p * P ^ 2) * (1 - √(1 - t ^ 2) ^ 2)) = Bk 1 ((i + j) / 2 + i✝ / 2 + (l - i✝)) p (p * P ^ 2) (Fz (p * P ^ 2)) (rexp (-(p * P ^ 2)))
    simp only [Bk,if_true,one_ne_zero,if_false,Fb_eq]; congr 1
    --> ⊢ … = ∑ x ∈ range ((i + j) / 2 + i✝ / 2 + (l - i✝) + 1), cs ((i + j) / 2 + i✝ / 2 + (l - i✝)) x * boys x (p * P ^ 2)
    simp only [boys,←intervalIntegral.integral_const_mul]
    --> ⊢ … = ∑ x ∈ …, ∫ (x_1 : ℝ) in 0..1, … * (x_1 ^ (2 * x) * rexp (-(p * P ^ 2) * x_1 ^ 2))
    rw [←intervalIntegral.integral_finset_sum fun _ _ => Continuous.intervalIntegrable (by fun_prop) _ _,←i01,←i01]
    --> ⊢ ∫ (t : ℝ) in Set.Ioo 0 1, … = ∫ (t : ℝ) in Set.Ioo 0 1, ∑ i_1 ∈ …, cs ((i + j) / 2 + i✝ / 2 + (l - i✝)) i_1 * (t ^ (2 * i_1) * rexp (-(p * P ^ 2) * t ^ 2))
    refine setIntegral_congr_fun measurableSet_Ioo fun t ⟨a,b⟩ => ?_
    --> t : ℝ;  x✝ : t ∈ Set.Ioo 0 1;  a : 0 < t;  b : t < 1
    --> ⊢ (√(1 - t ^ 2) ^ 2) ^ ((i + j) / 2 + i✝ / 2 + (l - i✝)) * rexp (-(p * P ^ 2) * (1 - √(1 - t ^ 2) ^ 2)) = ∑ i_1 ∈ range ((i + j) / 2 + i✝ / 2 + (l - i✝) + 1), cs ((i + j) / 2 + i✝ / 2 + (l - i✝)) i_1 * (t ^ (2 * i_1) * rexp (-(p * P ^ 2) * t ^ 2))
    rw [sq_sqrt (by nlinarith),sub_sub_cancel,sub_eq_neg_add (1:ℝ),add_pow]; sx; sc; rw [cs]; /-> a✝¹ : i✝¹ ∈ range (l + 1);  a✝ : i✝ ∈ range ((i + j) / 2 + i✝¹ / 2 + (l - i✝¹) + 1)  ⊢ (-t ^ 2) ^ i✝ * 1 ^ ((i + j) / 2 + i✝¹ / 2 + (l - i✝¹) - i✝) * ↑(((i + j) / 2 + i✝¹ / 2 + (l - i✝¹)).choose i✝) * rexp (-(p * P ^ 2) * t ^ 2) = (-1) ^ i✝ * ↑(((i + j) / 2 + i✝¹ / 2 + (l - i✝¹)).choose i✝) * (t ^ (2 * i✝) * rexp (-(p * P ^ 2) * t ^ 2)) -/ ring
  | 2,i,j,l => by
    --> ⊢ ∫ (x : Space), (‖x‖ ^ 2)⁻¹ * (‖x‖ ^ 2 * Mn i j l p P x) = √(π / p) ^ 3 * (mo i * mo j) * JJ 2 ((i + j) / 2) l p P
    simp only [JJb (Nat.lt_succ_self 2),Bk]; norm_num; rw [←iMn h]; apply integral_congr_ae
    --> ⊢ (fun a => (‖a‖ ^ 2)⁻¹ * (‖a‖ ^ 2 * Mn i j l p P a)) =ᵐ[volume] Mn i j l p P
    filter_upwards [ane 0] with x n; rw [sub_zero] at n; /-> x : Space;  n : ‖x‖ ≠ 0  ⊢ (‖x‖ ^ 2)⁻¹ * (‖x‖ ^ 2 * Mn i j l p P x) = Mn i j l p P x -/ field_simp
  | k+3,i,j,l => by
    --> ⊢ ∫ (x : Space), (‖x‖ ^ 2)⁻¹ * (‖x‖ ^ (k + 3) * Mn i j l p P x) = √(π / p) ^ 3 * (mo i * mo j) * JJ (k + 3) ((i + j) / 2) l p P
    have I := fun i j l => iJ h (k+1) i j l P
    --> I : ∀ (i j l : ℕ), Integrable (fun x => (‖x‖ ^ 2)⁻¹ * (‖x‖ ^ (k + 1) * Mn i j l p P x)) volume
    have := integral_add ((I (i+2) j l).add (I i (j+2) l)) (I i j (l+2))
    simp only [Pi.add_apply,integral_add (I _ _ _) (I _ _ _),JJ_eq h P (k+1)] at this
    --> this : ∫ (a : Space), (‖a‖ ^ 2)⁻¹ * (‖a‖ ^ (k + 1) * Mn (i + 2) j l p P a) + (‖a‖ ^ 2)⁻¹ * (‖a‖ ^ (k + 1) * Mn i (j + 2) l p P a) + (‖a‖ ^ 2)⁻¹ * (‖a‖ ^ (k + 1) * Mn i j (l + 2) p P a) = √(π / p) ^ 3 * (mo (i + 2) * mo j) * JJ (k + 1) ((i + 2 + j) / 2) l p P + √(π / p) ^ 3 * (mo i * mo (j + 2)) * JJ (k + 1) ((i + (j + 2)) / 2) l p P + √(π / p) ^ 3 * (mo i * mo j) * JJ (k + 1) ((i + j) / 2) (l + 2) p P
    refine Eq.trans (by congr 1; ext x; rw [pow_add ‖x‖ (k+1) 2,nsq]; simp only [Mn]; ring) (this.trans ?_)
    --> ⊢ √(π / p) ^ 3 * (mo (i + 2) * mo j) * JJ (k + 1) ((i + 2 + j) / 2) l p P + √(π / p) ^ 3 * (mo i * mo (j + 2)) * JJ (k + 1) ((i + (j + 2)) / 2) l p P + √(π / p) ^ 3 * (mo i * mo j) * JJ (k + 1) ((i + j) / 2) (l + 2) p P = …
    rw [JJs,mo2,mo2,show (i+2+j)/2=(i+j)/2+1 by omega,show (i+(j+2))/2=(i+j)/2+1 by omega]
    --> ⊢ √(π / p) ^ 3 * ((↑i + 1) * mo i * mo j) * JJ (k + 1) ((i + j) / 2 + 1) l p P + √(π / p) ^ 3 * (mo i * ((↑j + 1) * mo j)) * JJ (k + 1) ((i + j) / 2 + 1) l p P + … = √(π / p) ^ 3 * (mo i * mo j) * ((2 * ↑((i + j) / 2) + 2) * JJ (k + 1) ((i + j) / 2 + 1) l p P + JJ (k + 1) ((i + j) / 2) (l + 2) p P)
    obtain a|a := moo i; obtain b|b := moo j
    --> a : i % 2 = 0;  b : j % 2 = 0
    · rw [show 2*(((i+j)/2:ℕ):ℝ) = i+j by norm_cast; omega]; /-> ⊢ … = √(π / p) ^ 3 * (mo i * mo j) * ((↑i + ↑j + 2) * JJ (k + 1) ((i + j) / 2 + 1) l p P + …) -/ ring
    --> a : i % 2 = 0;  b : mo j = 0
    · simp [b]
    --> a : mo i = 0
    · simp [a]
def YP (t : ℕ) : Po := ∑ i ∈ range (Numerics.mt t+1), Yc t i•(.X 0^(Numerics.mt t-i)*.X 1^i)
local notation "mt" => Numerics.mt
def YY (t u : ℕ) := range (Numerics.mt t+1) ×ˢ range (Numerics.mt u+1)
lemma gpr {a b : ℝ} (ha : 0<a) (hb : 0<b) (t u y z x) : ev x (YP t)*ga a y x*(ev x (YP u)*ga b z x) = exp (-(a*b/(a+b)*(y-z)^2))*∑ i ∈ YY t u, Yc t i.1*Yc u i.2*Mn (mt t-i.1+(mt u-i.2)) (i.1+i.2) 0 (a+b) ((a*y+b*z)/(a+b)) x := by
  have : ga a y x*ga b z x = exp (-(a*b/(a+b)*(y-z)^2))*ga (a+b) ((a*y+b*z)/(a+b)) x := by simp [ga,←exp_add,nsq]; field_simp; /-> ⊢ (-(a * (x.ofLp 0 ^ 2 + x.ofLp 1 ^ 2 + (x.ofLp 2 - y) ^ 2)) + -(b * (x.ofLp 0 ^ 2 + x.ofLp 1 ^ 2 + (x.ofLp 2 - z) ^ 2))) * (a + b) ^ 2 = -(a * b * (a + b) * (y - z) ^ 2) + (-b + -a) * ((x.ofLp 0 ^ 2 + x.ofLp 1 ^ 2) * (a + b) ^ 2 + (x.ofLp 2 * (a + b) - (a * y + b * z)) ^ 2) -/ ring
  rw [mul_mul_mul_comm,this,YY,sum_product,YP,YP,map_sum,map_sum,sum_mul_sum]; sx; sc; simp [Mn]; /-> a✝¹ : i✝¹ ∈ range (mt t + 1);  a✝ : i✝ ∈ range (mt u + 1)  ⊢ Yc t i✝¹ * (x.ofLp 0 ^ (mt t - i✝¹) * x.ofLp 1 ^ i✝¹) * (Yc u i✝ * (x.ofLp 0 ^ (mt u - i✝) * x.ofLp 1 ^ i✝)) * (… * ga (a + b) ((a * y + b * z) / (a + b)) x) = rexp (-(a * b / (a + b) * (y - z) ^ 2)) * (Yc t i✝¹ * Yc u i✝ * (x.ofLp 0 ^ (mt t - i✝¹ + (mt u - i✝)) * x.ofLp 1 ^ (i✝¹ + i✝) * ga (a + b) ((a * y + b * z) / (a + b)) x)) -/ ring
lemma int1 {a b : ℝ} (ha : 0<a) (hb : 0<b) (t u y z k l) : ∫ x : Space, (‖x‖^2)⁻¹*(‖x‖^k*x 2^l*(ev x (YP t)*ga a y x*(ev x (YP u)*ga b z x))) = an t u*Kp a y b z*JJ k ((mt t+mt u)/2) l (a+b) ((a*y+b*z)/(a+b)) := by
  rw [int_lin (YY t u) (fun i => exp (-(a*b/(a+b)*(y-z)^2))*Yc t i.1*Yc u i.2) (fun i => iJ (add_pos ha hb) k (mt t-i.1+(mt u-i.2)) (i.1+i.2) l ((a*y+b*z)/(a+b)))]
  --> ⊢ ∑ i ∈ YY t u, rexp (-(a * b / (a + b) * (y - z) ^ 2)) * Yc t i.1 * Yc u i.2 * ∫ (x : Space), (‖x‖ ^ 2)⁻¹ * (‖x‖ ^ k * Mn (mt t - i.1 + (mt u - i.2)) (i.1 + i.2) l (a + b) ((a * y + b * z) / (a + b)) x) = …
  · simp only [YY,sum_product,an,sum_mul,JJ_eq (add_pos ha hb),Kp]
    --> ⊢ ∑ x ∈ range (mt t + 1), ∑ x_1 ∈ range (mt u + 1), … * Yc t x * Yc u x_1 * (√(π / (a + b)) ^ 3 * (mo (mt t - x + (mt u - x_1)) * mo (x + x_1)) * JJ k ((mt t - x + (mt u - x_1) + (x + x_1)) / 2) l (a + b) ((a * y + b * z) / (a + b))) = ∑ x ∈ range (mt t + 1), ∑ i ∈ range (mt u + 1), Yc t x * Yc u i * (mo (mt t - x + (mt u - i)) * mo (x + i)) * (rexp (-(a * b / (a + b) * (y - z) ^ 2)) * √(π / (a + b)) ^ 3) * …
    refine sum_congr rfl fun i hi => sum_congr rfl fun j hj => ?_
    --> i : ℕ;  hi : i ∈ range (mt t + 1);  j : ℕ;  hj : j ∈ range (mt u + 1)
    --> ⊢ … * Yc t i * Yc u j * (√(π / (a + b)) ^ 3 * (mo (mt t - i + (mt u - j)) * mo (i + j)) * JJ k ((mt t - i + (mt u - j) + (i + j)) / 2) l (a + b) ((a * y + b * z) / (a + b))) = Yc t i * Yc u j * (mo (mt t - i + (mt u - j)) * mo (i + j)) * … * …
    rw [mem_range] at hi hj; rw [show mt t-i+(mt u-j)+(i+j)=mt t+mt u by omega]; /-> hi : i < mt t + 1;  hj : j < mt u + 1  ⊢ … * (… * …) = Yc t i * Yc u j * (mo (mt t - i + (mt u - j)) * mo (i + j)) * (rexp (-(a * b / (a + b) * (y - z) ^ 2)) * √(π / (a + b)) ^ 3) * JJ k ((mt t + mt u) / 2) l (a + b) ((a * y + b * z) / (a + b)) -/ ring
  --> ⊢ ∀ (x : Space), … = ∑ i ∈ YY t u, rexp (-(a * b / (a + b) * (y - z) ^ 2)) * Yc t i.1 * Yc u i.2 * ((‖x‖ ^ 2)⁻¹ * (‖x‖ ^ k * Mn (mt t - i.1 + (mt u - i.2)) (i.1 + i.2) l (a + b) ((a * y + b * z) / (a + b)) x))
  · intro x; rw [gpr ha hb]; sx; sc; simp only [Mn]; /-> x : Space;  i✝ : ℕ × ℕ;  a✝ : i✝ ∈ YY t u  ⊢ (long) -/ ring
def cv (p q : ℝ) (a b : ℕ) (i : ℕ×ℕ) := cb a i.1*cb b i.2*mo (a-i.1+(b-i.2))*(1/(2*(p+q)))^((a-i.1+(b-i.2))/2)*(q/(p+q))^i.1*(-p/(p+q))^i.2
def R2 (a b : ℕ) := range (a+1) ×ˢ range (b+1)
lemma conv1 {p q : ℝ} (hp : 0<p) (hq : 0<q) (a b u) : ∫ y : ℝ, (u+y)^a*y^b*(exp (-p*(u+y)^2)*exp (-q*y^2)) = √(π/(p+q))*exp (-(p*q/(p+q))*u^2)*∑ i ∈ R2 a b, cv p q a b i*u^(i.1+i.2) := by
  rw [←integral_add_left_eq_self _ (-p/(p+q)*u),int_lin (R2 a b) (fun i => exp (-(p*q/(p+q))*u^2)*cb a i.1*cb b i.2*(q/(p+q)*u)^i.1*(-p/(p+q)*u)^i.2) (fun i => ig (add_pos hp hq) (a-i.1+(b-i.2)))]
  --> ⊢ ∑ i ∈ R2 a b, rexp (-(p * q / (p + q)) * u ^ 2) * cb a i.1 * cb b i.2 * (q / (p + q) * u) ^ i.1 * (-p / (p + q) * u) ^ i.2 * ∫ (x : ℝ), x ^ (a - i.1 + (b - i.2)) * rexp (-(p + q) * x ^ 2) = …
  · sx; sc; rw [gm0 (add_pos hp hq),cv]; simp only [mul_pow]; ring
  --> ⊢ ∀ (x : ℝ), (u + (-p / (p + q) * u + x)) ^ a * (-p / (p + q) * u + x) ^ b * (rexp (-p * (u + (-p / (p + q) * u + x)) ^ 2) * rexp (-q * (-p / (p + q) * u + x) ^ 2)) = ∑ i ∈ R2 a b, rexp (-(p * q / (p + q)) * u ^ 2) * cb a i.1 * cb b i.2 * (q / (p + q) * u) ^ i.1 * (-p / (p + q) * u) ^ i.2 * (x ^ (a - i.1 + (b - i.2)) * rexp (-(p + q) * x ^ 2))
  · intro x
    --> x : ℝ
    rw [←exp_add,show -p*(u+(-p/(p+q)*u+x))^2+ -q*(-p/(p+q)*u+x)^2 = -(p*q/(p+q))*u^2+ -(p+q)*x^2 by field_simp; ring,exp_add,show u+(-p/(p+q)*u+x)=q/(p+q)*u+x by field_simp; ring,add_pow,add_pow,sum_mul_sum,R2,sum_product]; sx; sc; simp only [cb]; /-> a✝¹ : i✝¹ ∈ range (a + 1);  a✝ : i✝ ∈ range (b + 1)  ⊢ (q / (p + q) * u) ^ i✝¹ * x ^ (a - i✝¹) * ↑(a.choose i✝¹) * ((-p / (p + q) * u) ^ i✝ * x ^ (b - i✝) * ↑(b.choose i✝)) * (rexp (-(p * q / (p + q)) * u ^ 2) * rexp (-(p + q) * x ^ 2)) = rexp (-(p * q / (p + q)) * u ^ 2) * ↑(a.choose i✝¹) * ↑(b.choose i✝) * (q / (p + q) * u) ^ i✝¹ * (-p / (p + q) * u) ^ i✝ * (x ^ (a - i✝¹ + (b - i✝)) * rexp (-(p + q) * x ^ 2)) -/ ring
lemma conv3 {p q : ℝ} (hp : 0<p) (hq : 0<q) (a b c d P Q u) : ∫ y, Mn a c 0 p P (u+y)*Mn b d 0 q Q y = √(π/(p+q))^3*∑ i ∈ R2 a b ×ˢ R2 c d, cv p q a b i.1*cv p q c d i.2*Mn (i.1.1+i.1.2) (i.2.1+i.2.2) 0 (p*q/(p+q)) (P-Q) u := by
  let F (a b : ℕ) (u y : ℝ) := (u+y)^a*y^b*(exp (-p*(u+y)^2)*exp (-q*y^2))
  trans (∫ y, F a b (u 0) y)*(∫ y, F c d (u 1) y)*∫ y, F 0 0 (u 2-(P-Q)) (y-Q)
  --> ⊢ … = ((∫ (y : ℝ), F a b (u.ofLp 0) y) * ∫ (y : ℝ), F c d (u.ofLp 1) y) * ∫ (y : ℝ), F 0 0 (u.ofLp 2 - (P - Q)) (y - Q)
  · rw [←i3]; congr 1; ext y; simp [F,Mn,ga_eq]; /-> y : Space  ⊢ (long) -/ ring_nf
  --> ⊢ ((∫ (y : ℝ), F a b (u.ofLp 0) y) * ∫ (y : ℝ), F c d (u.ofLp 1) y) * ∫ (y : ℝ), F 0 0 (u.ofLp 2 - (P - Q)) (y - Q) = …
  rw [integral_sub_right_eq_self]; simp only [F,conv1 hp hq]
  rw [show R2 0 0={(0,0)} from rfl,sum_singleton,show cv p q 0 0 (0,0)=1 by simp [cv,cb,mo0],sum_product_right]; sx; sc; simp only [Mn,ga_eq]; /-> i✝¹ : ℕ × ℕ;  a✝¹ : i✝¹ ∈ R2 c d;  i✝ : ℕ × ℕ;  a✝ : i✝ ∈ R2 a b  ⊢ (long) -/ ring
def KW (k : ℕ) (x : Space×Space) := (‖x.1-x.2‖^2)⁻¹*‖x.1-x.2‖^(if k=0 then 1 else 3)
lemma KW0 : KW 0 = fun x => ‖x.1-x.2‖⁻¹ := by ext; simp [KW]; /-> x✝ : Space × Space  ⊢ (‖x✝.1 - x✝.2‖ ^ 2)⁻¹ * ‖x✝.1 - x✝.2‖ = ‖x✝.1 - x✝.2‖⁻¹ -/ field_simp
lemma KW1 {k} (h : k≠0) : KW k = fun x => ‖x.1-x.2‖ := by ext; simp [KW,h]; /-> x✝ : Space × Space  ⊢ (‖x✝.1 - x✝.2‖ ^ 2)⁻¹ * ‖x✝.1 - x✝.2‖ ^ 3 = ‖x✝.1 - x✝.2‖ -/ field_simp
lemma wtK (k) : Wt (KW k) := by
  by_cases h : k=0
  --> h : k = 0
  · rw [h,KW0]; /-> ⊢ Wt fun x => ‖x.1 - x.2‖⁻¹ -/ exact wtV
  --> h : ¬k = 0
  · rw [KW1 h]; /-> ⊢ Wt fun x => ‖x.1 - x.2‖ -/ exact wtR
def TE (k n : ℕ) (p q P : ℝ) (I J : ℕ) := if (I+J)%2=1 then 0 else (q/(p+q))^I*(-p/(p+q))^J*(1/(2*(p+q)))^((n-(I+J))/2)*JJ (if k=0 then 1 else 3) ((I+J)/2) 0 (p*q/(p+q)) P
lemma w2_eq (a b c d) (F : ℕ×ℕ → ℝ) : ∑ I ∈ R2 (a+c) (b+d), w2 a b c d I.1 I.2*F I = ∑ i ∈ R2 a b ×ˢ R2 c d, w1 a b i.1.1 i.1.2*w1 c d i.2.1 i.2.2*F (i.1+i.2) := by
  have (I : ℕ×ℕ) : w2 a b c d I.1 I.2 = ∑ i ∈ R2 a b ×ˢ R2 c d, if i.1+i.2=I then w1 a b i.1.1 i.1.2*w1 c d i.2.1 i.2.2 else 0 := by simp only [w2,R2,sum_product,Prod.ext_iff,Prod.fst_add,Prod.snd_add]
  simp only [this,sum_mul]; rw [sum_comm]; refine sum_congr rfl fun i h => ?_
  --> i : (ℕ × ℕ) × ℕ × ℕ;  h : i ∈ R2 a b ×ˢ R2 c d
  --> ⊢ ∑ x ∈ R2 (a + c) (b + d), (if i.1 + i.2 = x then … else 0) * F x = w1 a b i.1.1 i.1.2 * w1 c d i.2.1 i.2.2 * F (i.1 + i.2)
  simp only [ite_mul,zero_mul]; rw [sum_ite_eq,if_pos]; simp [R2] at h ⊢; /-> h : (i.1.1 ≤ a ∧ i.1.2 ≤ b) ∧ i.2.1 ≤ c ∧ i.2.2 ≤ d  ⊢ i.1.1 + i.2.1 ≤ a + c ∧ i.1.2 + i.2.2 ≤ b + d -/ omega
lemma eri0 {p q : ℝ} (hp : 0<p) (hq : 0<q) (k a b c d P Q) : ∫ x, KW k x*(Mn a c 0 p P x.1*Mn b d 0 q Q x.2) = √(π/p)^3*√(π/q)^3*∑ I ∈ R2 (a+c) (b+d), w2 a b c d I.1 I.2*TE k (a+c+(b+d)) p q (P-Q) I.1 I.2 := by
  have I := wtK k _ ((dMn hp a c 0 P).pr (dMn hq b d 0 Q))
  --> I : Integrable (fun x => KW k x * (Mn a c 0 p P x.1 * Mn b d 0 q Q x.2)) volume
  have hr : 0<p*q/(p+q) := by positivity
  have m := measurePreserving_add_prod (volume : Measure Space) volume
  --> m : MeasurePreserving (fun z => (z.1 + z.2, z.2)) (volume.prod volume) (volume.prod volume)
  rw [Measure.volume_eq_prod] at *
  --> I : Integrable (fun x => KW k x * (Mn a c 0 p P x.1 * Mn b d 0 q Q x.2)) (volume.prod volume)
  --> ⊢ ∫ (x : Space × Space), … ∂volume.prod volume = …
  rw [←m.map_eq,integral_map m.aemeasurable (by rw [m.map_eq]; exact I.1),integral_prod _ (by exact m.integrable_comp_of_integrable I)]
  --> ⊢ ∫ (x : Space) (y : Space), KW k ((x, y).1 + (x, y).2, (x, y).2) * (Mn a c 0 p P ((x, y).1 + (x, y).2, (x, y).2).1 * Mn b d 0 q Q ((x, y).1 + (x, y).2, (x, y).2).2) = …
  simp only [KW,add_sub_cancel_right,integral_const_mul,conv3 hp hq]
  --> ⊢ ∫ (x : Space), ((‖x‖ ^ 2)⁻¹ * ‖x‖ ^ if k = 0 then 1 else 3) * (√(π / (p + q)) ^ 3 * ∑ x_1 ∈ R2 a b ×ˢ R2 c d, cv p q a b x_1.1 * cv p q c d x_1.2 * Mn (x_1.1.1 + x_1.1.2) (x_1.2.1 + x_1.2.2) 0 (p * q / (p + q)) (P - Q) x) = …
  rw [int_lin (R2 a b ×ˢ R2 c d) (fun i => √(π/(p+q))^3*cv p q a b i.1*cv p q c d i.2) (fun i => iJ hr (if k=0 then 1 else 3) (i.1.1+i.1.2) (i.2.1+i.2.2) 0 (P-Q)) (fun x => by sx; sc; ring),w2_eq,mul_sum]
  --> ⊢ ∑ i ∈ R2 a b ×ˢ R2 c d, √(π / (p + q)) ^ 3 * cv p q a b i.1 * cv p q c d i.2 * ∫ (x : Space), (‖x‖ ^ 2)⁻¹ * ((‖x‖ ^ if k = 0 then 1 else 3) * Mn (i.1.1 + i.1.2) (i.2.1 + i.2.2) 0 (p * q / (p + q)) (P - Q) x) = ∑ i ∈ R2 a b ×ˢ R2 c d, √(π / p) ^ 3 * √(π / q) ^ 3 * (w1 a b i.1.1 i.1.2 * w1 c d i.2.1 i.2.2 * TE k (a + c + (b + d)) p q (P - Q) (i.1 + i.2).1 (i.1 + i.2).2)
  refine sum_congr rfl fun ⟨⟨i,j⟩,m,n⟩ h => ?_
  --> x✝ : (ℕ × ℕ) × ℕ × ℕ;  i j m n : ℕ;  h : ((i, j), m, n) ∈ R2 a b ×ˢ R2 c d  ⊢ (long)
  simp [R2] at h
  --> h : (i ≤ a ∧ j ≤ b) ∧ m ≤ c ∧ n ≤ d  ⊢ (long)
  rw [JJ_eq hr,←mul_pow,show √(π/p)*√(π/q)=√(π/(p+q))*√(π/(p*q/(p+q))) by rw [←sqrt_mul (by positivity),←sqrt_mul (by positivity)]; congr 1; /-> ⊢ π / p * (π / q) = π / (p + q) * (π / (p * q / (p + q))) -/ field_simp]
  simp only [cv,w1,TE,Prod.fst_add,Prod.snd_add]
  obtain e|e := moo (i+j); swap; /-> e : mo (i + j) = 0  ⊢ (long) -/ simp [e]
  --> e : (i + j) % 2 = 0  ⊢ (long)
  obtain f|e := moo (m+n); swap; /-> e : mo (m + n) = 0  ⊢ (long) -/ simp [e]
  --> f : (m + n) % 2 = 0  ⊢ (long)
  obtain g|e := moo (a-i+(b-j)); swap; /-> e : mo (a - i + (b - j)) = 0  ⊢ (long) -/ simp [e]
  --> g : (a - i + (b - j)) % 2 = 0  ⊢ (long)
  rw [if_neg (show ¬(i+m+(j+n))%2=1 by omega),show (a+c+(b+d)-(i+m+(j+n)))/2=(a-i+(b-j))/2+(c-m+(d-n))/2 by omega,add_add_add_comm i m]; ring
lemma Ec_eq (k t u v w p q P) : Ec k t u v w p q P = ∑ I ∈ R2 (mt t+mt u) (mt v+mt w), ag t u v w I.1 I.2*TE k (mt t+mt u+(mt v+mt w)) p q P I.1 I.2 := by
  simp only [Ec,R2,sum_product,mul_one_div,Fb_eq]; rw [mul_sum]; refine sum_congr rfl fun i _ => ?_
  --> i : ℕ;  x✝ : i ∈ range (mt t + mt u + 1)  ⊢ (long)
  rw [mul_sum,mul_sum]; refine sum_congr rfl fun j _ => ?_
  --> j : ℕ;  x✝ : j ∈ range (mt v + mt w + 1)  ⊢ (long)
  rw [TE,show 1/(p+q)/2=1/(2*(p+q)) by rw [div_div,mul_comm]]
  obtain e|e := Nat.mod_two_eq_zero_or_one (i+j); swap; /-> e : (i + j) % 2 = 1  ⊢ (long) -/ simp [e]
  --> e : (i + j) % 2 = 0  ⊢ (long)
  generalize p*q/(p+q)=r; generalize (i+j)/2=n
  --> r : ℝ;  n : ℕ  ⊢ (long)
  have s (f : ℕ → ℝ) : ∑ j ∈ range (2+1), f j = f 0+f 1+f 2 := by simp [sum_range_succ]
  by_cases h : k=0 <;> simp only [e,h,if_true,if_false,zero_ne_one,JJs 0,JJb (show 1<3 by simp),zero_add,s] <;> simp only [Bk,Fb_eq] <;> simp [cJ,cb,mo0,mo1,mo2 0] <;> ring
lemma int2 {a b c d : ℝ} (ha : 0<a) (hb : 0<b) (hc : 0<c) (hd : 0<d) (k t u v w A B C D) : ∫ x, KW k x*(ev x.1 (YP t)*ga a A x.1*(ev x.1 (YP u)*ga b B x.1)*(ev x.2 (YP v)*ga c C x.2*(ev x.2 (YP w)*ga d D x.2))) = Kp a A b B*Kp c C d D*Ec k t u v w (a+b) (c+d) ((a*A+b*B)/(a+b)-(c*C+d*D)/(c+d)) := by
  simp only [gpr ha hb,gpr hc hd,Kp]
  generalize exp _=e; generalize exp _=f; generalize (a*A+b*B)/(a+b)=P; generalize (c*C+d*D)/(c+d)=Q
  --> e f P Q : ℝ
  --> ⊢ ∫ (x : Space × Space), KW k x * ((e * ∑ x_1 ∈ YY t u, Yc t x_1.1 * Yc u x_1.2 * Mn (mt t - x_1.1 + (mt u - x_1.2)) (x_1.1 + x_1.2) 0 (a + b) P x.1) * (f * ∑ x_1 ∈ YY v w, Yc v x_1.1 * Yc w x_1.2 * Mn (mt v - x_1.1 + (mt w - x_1.2)) (x_1.1 + x_1.2) 0 (c + d) Q x.2)) = e * √(π / (a + b)) ^ 3 * (f * √(π / (c + d)) ^ 3) * Ec k t u v w (a + b) (c + d) (P - Q)
  rw [int_lin (YY t u ×ˢ YY v w) (fun i => e*f*Yc t i.1.1*Yc u i.1.2*Yc v i.2.1*Yc w i.2.2) (fun i => wtK k _ ((dMn (add_pos ha hb) (mt t-i.1.1+(mt u-i.1.2)) (i.1.1+i.1.2) 0 P).pr (dMn (add_pos hc hd) (mt v-i.2.1+(mt w-i.2.2)) (i.2.1+i.2.2) 0 Q))) (fun x => by rw [sum_product_right]; sx; sc; ring),Ec_eq]
  --> ⊢ ∑ i ∈ YY t u ×ˢ YY v w, e * f * Yc t i.1.1 * Yc u i.1.2 * Yc v i.2.1 * Yc w i.2.2 * ∫ (x : Space × Space), KW k x * (Mn (mt t - i.1.1 + (mt u - i.1.2)) (i.1.1 + i.1.2) 0 (a + b) P x.1 * Mn (mt v - i.2.1 + (mt w - i.2.2)) (i.2.1 + i.2.2) 0 (c + d) Q x.2) = … * ∑ I ∈ R2 (mt t + mt u) (mt v + mt w), ag t u v w I.1 I.2 * TE k (mt t + mt u + (mt v + mt w)) (a + b) (c + d) (P - Q) I.1 I.2
  simp only [eri0 (add_pos ha hb) (add_pos hc hd),ag,YY,sum_product,mul_sum,sum_mul]
  simp only [sum_comm (s:=R2 _ _) (t:=range _)]
  refine sum_congr rfl fun i hi => sum_congr rfl fun j hj => sum_congr rfl fun k hk => sum_congr rfl fun l hl => ?_
  --> i : ℕ;  hi : i ∈ range (mt t + 1);  j : ℕ;  hj : j ∈ range (mt u + 1);  hk : k ∈ range (mt v + 1)
  --> l : ℕ;  hl : l ∈ range (mt w + 1)  ⊢ (long)
  rw [mem_range] at *
  --> hi : i < mt t + 1;  hj : j < mt u + 1;  hk : k < mt v + 1;  hl : l < mt w + 1  ⊢ (long)
  rw [show mt t-i+(mt u-j)+(i+j)=mt t+mt u by omega,show mt v-k+(mt w-l)+(k+l)=mt v+mt w by omega]; sc; /-> i✝ : ℕ × ℕ;  a✝ : i✝ ∈ R2 (mt t + mt u) (mt v + mt w)  ⊢ (long) -/ ring
end
section
open Numerics
def F1 (h : Facts) := h.1
def F2 (h : Facts) := h.2.1
def F3 (h : Facts) := h.2.2.1
def F4 (h : Facts) := h.2.2.2.1
def F5 (h : Facts) := h.2.2.2.2.1
def F6 (h : Facts) := h.2.2.2.2.2.1
def F7 (h : Facts) := h.2.2.2.2.2.2.1
def F8 (h : Facts) := h.2.2.2.2.2.2.2.1
def F9 (h : Facts) := h.2.2.2.2.2.2.2.2.1
def F10 (h : Facts) := h.2.2.2.2.2.2.2.2.2.1
def F11 (h : Facts) := h.2.2.2.2.2.2.2.2.2.2.1
def F12 (h : Facts) := h.2.2.2.2.2.2.2.2.2.2.2.1
def F13 (h : Facts) := h.2.2.2.2.2.2.2.2.2.2.2.2.1
def F14 (h : Facts) := h.2.2.2.2.2.2.2.2.2.2.2.2.2.1
def F15 (h : Facts) := h.2.2.2.2.2.2.2.2.2.2.2.2.2.2.1
def F16 (h : Facts) := h.2.2.2.2.2.2.2.2.2.2.2.2.2.2.2.1
def F17 (h : Facts) := h.2.2.2.2.2.2.2.2.2.2.2.2.2.2.2.2.1
def F18 (h : Facts) := h.2.2.2.2.2.2.2.2.2.2.2.2.2.2.2.2.2.1
def F19 (h : Facts) := h.2.2.2.2.2.2.2.2.2.2.2.2.2.2.2.2.2.2.1
def qf (n : ℕ) (m : ℕ → ℕ → ℝ) (x y : ℕ → ℝ) := ∑ i ∈ range n, ∑ j ∈ range n, x i*m i j*y j
lemma scr {n : ℕ} {f g : ℕ → ℝ} (h : ∀ i < n, f i = g i) : ∑ i ∈ range n, f i = ∑ i ∈ range n, g i := sum_congr rfl fun i k => h i (mem_range.1 k)
lemma slr {n : ℕ} {f g : ℕ → ℝ} (h : ∀ i < n, f i ≤ g i) : ∑ i ∈ range n, f i ≤ ∑ i ∈ range n, g i := sum_le_sum fun i k => h i (mem_range.1 k)
lemma cut {V : Type} [AddCommMonoid V] {n m : ℕ} (h : n ≤ m) {f g : ℕ → V} (a : ∀ i < n, f i = g i) (b : ∀ i, n ≤ i → f i = 0) : ∑ i ∈ range m, f i = ∑ i ∈ range n, g i :=
  (sum_subset (range_mono h) fun i _ k => b i (by simpa using k)).symm.trans (sum_congr rfl fun i k => a i (mem_range.1 k))
lemma qf_c {n m m' x y} (h : ∀ i < n, ∀ j < n, m i j = m' i j) : qf n m x y = qf n m' x y := scr fun i a => scr fun j b => by rw [h i a j b]
lemma qf_v {n m x y x' y'} (h : ∀ i < n, x i = x' i) (k : ∀ i < n, y i = y' i) : qf n m x y = qf n m x' y' := scr fun i a => scr fun j b => by rw [h i a,k j b]
lemma qf_add (n) (a b : ℕ → ℕ → ℝ) (x y) : qf n (fun i j => a i j+b i j) x y = qf n a x y+qf n b x y := by simp only [qf,mul_add,add_mul,sum_add_distrib]
lemma qf_sub (n) (a b : ℕ → ℕ → ℝ) (x y) : qf n (fun i j => a i j-b i j) x y = qf n a x y-qf n b x y := by simp only [qf,mul_sub,sub_mul,sum_sub_distrib]
lemma qf_neg (n) (a : ℕ → ℕ → ℝ) (x y) : qf n (fun i j => -a i j) x y = -qf n a x y := by simp [qf]
lemma qf_cm (n c) (a : ℕ → ℕ → ℝ) (x y) : qf n (fun i j => c*a i j) x y = c*qf n a x y := by simp only [qf,mul_sum]; exact scr fun _ _ => scr fun _ _ => by ring
lemma qf_sum (n) (s : Finset ℕ) (a : ℕ → ℕ → ℕ → ℝ) (x y) : qf n (fun i j => ∑ u ∈ s, a u i j) x y = ∑ u ∈ s, qf n (a u) x y := by simp only [qf,mul_sum,sum_mul,sum_comm (s:=range n) (t:=s)]
lemma qf_r1 (n) (a b x y : ℕ → ℝ) : qf n (fun i j => a i*b j) x y = (∑ i ∈ range n, x i*a i)*∑ i ∈ range n, y i*b i := by rw [sum_mul_sum]; exact scr fun _ _ => scr fun _ _ => by ring
lemma qf_d (n) (a x : ℕ → ℝ) : qf n (fun i j => if i=j then a i else 0) x x = ∑ i ∈ range n, a i*x i^2 := scr fun i h => by simp [h]; ring
lemma qf_cut {n m} (h : n ≤ m) (a : ℕ → ℕ → ℝ) (x y) : qf m (fun i j => if i<n ∧ j<n then a i j else 0) x y = qf n a x y :=
  cut h (fun i a => cut h (fun j b => by simp [a,b]) fun j b => by simp [b.not_gt]) fun i a => by simp [a.not_gt]
lemma pq {n m} (h : psd n m) (x) : 0 ≤ qf n m x x := h x
def lc' {V : Type} [AddCommGroup V] [Module ℝ V] (n : ℕ) (c : ℕ → ℝ) (f : ℕ → V) := ∑ i ∈ range n, c i•f i
section
variable {V : Type} [AddCommGroup V] [Module ℝ V] (B : LinearMap.BilinForm ℝ V)
lemma lcl (n c f v) : B (lc' n c f) v = ∑ i ∈ range n, c i*B (f i) v := by simp [lc']
lemma lcr (n c f v) : B v (lc' n c f) = ∑ i ∈ range n, c i*B v (f i) := by simp [lc']
lemma lcq (n c d f g) : B (lc' n c f) (lc' n d g) = qf n (fun i j => B (f i) (g j)) c d := by
  rw [lcl]; simp only [lcr,mul_sum]; /-> ⊢ ∑ x ∈ range n, ∑ i ∈ range n, c x * (d i * (B (f x)) (g i)) = qf n (fun i j => (B (f i)) (g j)) c d -/ exact scr fun _ _ => scr fun _ _ => by ring
lemma lclc (n m c) (d : ℕ → ℕ → ℝ) (f : ℕ → V) : lc' n c (fun u => lc' m (d u) f) = lc' m (fun i => ∑ u ∈ range n, c u*d u i) f := by
  simp only [lc',smul_sum,sum_smul,mul_smul]; exact sum_comm
end
end
section
open Numerics
local notation "mt" => Numerics.mt
def pd (a z : ℝ) (i : Fin 3) (P : Po) : Po := P.pderiv i-(2*a)•((.X i-.C (zv z i))*P)
def pg (a z : ℝ) (P : Po) (x : Space) := ev x P*ga a z x
lemma ldpg (a z P i x) : LD (ee i) x (pg a z P) (pg a z (pd a z i P) x) :=
  ((ldev i x P).mul (((ldsq i x (zv z)).cm (-a)).comp (hasDerivAt_exp _))).to (by simp [pg,pd,ga]; /-> ⊢ (ev x) ((MvPolynomial.pderiv i) P) * rexp (-(a * ‖x - zv z‖ ^ 2)) + -((ev x) P * (rexp (-(a * ‖x - zv z‖ ^ 2)) * (a * (2 * (x.ofLp i - (zv z).ofLp i))))) = ((ev x) ((MvPolynomial.pderiv i) P) - 2 * a * ((x.ofLp i - (zv z).ofLp i) * (ev x) P)) * rexp (-(a * ‖x - zv z‖ ^ 2)) -/ ring)
lemma cpg (a z P) : ContDiff ℝ (⊤:ℕ∞) (pg a z P) := by
  refine ContDiff.mul ?_ (contDiff_const.mul ((contDiff_id.sub contDiff_const).norm_sq ℝ)).exp
  --> ⊢ ContDiff ℝ ↑⊤ fun x => (ev x) P
  induction P using MvPolynomial.induction_on with
  --> ⊢ ContDiff ℝ ↑⊤ fun x => (ev x) (MvPolynomial.C a)
  | C a => simpa using contDiff_const
  --> p q : MvPolynomial (Fin 3) ℝ;  h : ContDiff ℝ ↑⊤ fun x => (ev x) p
  --> k : ContDiff ℝ ↑⊤ fun x => (ev x) q  ⊢ ContDiff ℝ ↑⊤ fun x => (ev x) (p + q)
  | add p q h k => simpa using h.add k
  --> p : MvPolynomial (Fin 3) ℝ;  i : Fin 3;  h : ContDiff ℝ ↑⊤ fun x => (ev x) p
  --> ⊢ ContDiff ℝ ↑⊤ fun x => (ev x) (p * MvPolynomial.X i)
  | mul_X p i h => simp; /-> ⊢ ContDiff ℝ ↑⊤ fun x => (ev x) p * x.ofLp i -/ fun_prop
lemma dvpg (a z P i) : dv (ee i) (pg a z P) = pg a z (pd a z i P) := funext fun x => (ldpg a z P i x).dv ((cpg a z P).differentiable (by simp))
lemma dpg {a} (h : 0<a) (z P) : Dec (pg a z P) := (tmev P).mulD (Dec.ga h _)
lemma npg {a} (h : 0<a) (z P) : Nice (pg a z P) := ⟨cpg _ _ _,dpg h _ _,fun v => by
  --> ⊢ Dec (dv v (pg a z P))
  have e : ∑ i, v i•ee i = v := by ext j; /-> j : Fin 3  ⊢ (∑ i, v.ofLp i • ee i).ofLp j = v.ofLp j -/ fin_cases j <;> simp [ee,Fin.sum_univ_three]
  have : dv (∑ i, v i•ee i) (pg a z P) = ∑ i, v i•dv (ee i) (pg a z P) := by ext; /-> ⊢ dv (∑ i, v.ofLp i • ee i) (pg a z P) x✝ = (∑ i, v.ofLp i • dv (ee i) (pg a z P)) x✝ -/ simp [dv]
  rw [←e,this]; /-> ⊢ Dec (∑ i, v.ofLp i • dv (ee i) (pg a z P)) -/ exact (DS _).sum_mem fun i _ => (DS _).smul_mem _ (by rw [dvpg]; /-> i : Fin 3;  x✝ : i ∈ univ  ⊢ pg a z (pd a z i P) ∈ DS Space -/ exact dpg h _ _)⟩
lemma Yh {t} (h : t<13) (x) : ev x (lap (YP t)) = 0 ∧ ev x (eul (YP t)) = mt t*ev x (YP t) ∧ ev x ((YP t).pderiv 2) = 0 := by
  simp only [lap,eul,Fin.sum_univ_three,YP,map_sum,Derivation.map_smul,evs,map_add,map_mul]
  simp [Derivation.leibniz_pow]
  interval_cases t <;> norm_num [sum_range_succ,Yc,Numerics.mt,Nat.choose] <;> (try constructor) <;> ring
def ce (a : ℕ) := zv (Rz a)
def bs (t i : ℕ) : NS Space := if h : 0<al (mt t) i then nr (mt t) i•⟨_,npg h (zc (mt t) i) (YP t)⟩ else 0
abbrev BF := LinearMap.BilinForm ℝ (NS Space)
def FS : BF := W0.compl₁₂ io io
def FV (a : ℕ) : BF := (W1 (ce a)).compl₁₂ io io
def FA (a : ℕ) : BF := (W2 (ce a)).compl₁₂ io io
def FD : BF := (1/2:ℝ)•Kin+(2.42:ℝ)•FS
def FH : BF := FD-∑ a ∈ range 4, Zn a•FV a
def FB (k a : ℕ) : BF := th k a•FD-Zn a•FV a
def FT (a t : ℕ) : BF := if t=0 then FD else if t=1 then FS else if t=2 then FV a else FA a
lemma FS_s (f g) : FS f g = FS g f := wB_s wt1 (io f) (io g)
lemma FV_s (a f g) : FV a f g = FV a g f := by simp [FV,W1_eq,mul_comm]
lemma FA_s (a f g) : FA a f g = FA a g f := by simp [FA,W2_eq,mul_comm]
lemma FD_s (f g) : FD f g = FD g f := by simp [FD,FS_s f g,Kin_eq,W0_eq,mul_comm]
lemma FH_s (f g) : FH f g = FH g f := by simp [FH,FD_s f g,FV_s _ f g]
lemma FS_eq (f g) : FS f g = ∫ x, f.1 x*g.1 x := W0_eq (io f) (io g)
lemma FD_pg {a t} (h : 0<a) (ht : t<13) (z) (v : NS Space) : FD ⟨_,npg h z (YP t)⟩ v = ∫ x, ((2*mt t+3)*a+2.42-2*a^2*‖x-zv z‖^2)*pg a z (YP t) x*v.1 x := by
  have I (P) := ((dpg h z P).mul (nn v).2.1).int
  --> I : ∀ (P : Po), Integrable (fun x => pg a z P x * ↑v x) volume
  have J (P i) := ((dpg h z P).mul ((nn v).2.2 (ee i))).int
  --> J : ∀ (P : Po) (i : Fin 3), Integrable (fun x => pg a z P x * dv (ee i) (↑v) x) volume
  have K (P i) := eq_neg_of_add_eq_zero_right ((integral_add (I (pd a z i P)) (J P i)).symm.trans (ibp i (I P) ((I _).add (J P i)) fun x _ => (ldpg a z P i x).mul (ld (nn v).df _ _)))
  --> K : ∀ (P : Po) (i : Fin 3), ∫ (a_1 : Space), pg a z P a_1 * dv (ee i) (↑v) a_1 = -∫ (a_1 : Space), pg a z (pd a z i P) a_1 * ↑v a_1
  let L (i) := pd a z i (pd a z i (YP t))
  rw [int_lin univ ![-1/2,-1/2,-1/2,2.42] (fun i => I (![L 0,L 1,L 2,YP t] i))]
  --> ⊢ (FD ⟨pg a z (YP t), ⋯⟩) v = ∑ i, ![-1 / 2, -1 / 2, -1 / 2, 2.42] i * ∫ (x : Space), pg a z (![L 0, L 1, L 2, YP t] i) x * ↑v x
  · simp [FD,Kin_eq,W0_eq,FS_eq,dvpg,K,Fin.sum_univ_succ,L]; ring
  --> ⊢ ∀ (x : Space), … = ∑ i, ![-1 / 2, -1 / 2, -1 / 2, 2.42] i * (pg a z (![L 0, L 1, L 2, YP t] i) x * ↑v x)
  · intro x; obtain ⟨p,q,r⟩ := Yh ht x
    --> x : Space;  p : (ev x) (lap (YP t)) = 0;  q : (ev x) (eul (YP t)) = ↑(mt t) * (ev x) (YP t)
    --> r : (ev x) ((MvPolynomial.pderiv 2) (YP t)) = 0
    simp [lap,eul,Fin.sum_univ_three] at p q
    --> p : (ev x) ((MvPolynomial.pderiv 0) ((MvPolynomial.pderiv 0) (YP t))) + (ev x) ((MvPolynomial.pderiv 1) ((MvPolynomial.pderiv 1) (YP t))) + (ev x) ((MvPolynomial.pderiv 2) ((MvPolynomial.pderiv 2) (YP t))) = 0
    --> q : x.ofLp 0 * (ev x) ((MvPolynomial.pderiv 0) (YP t)) + x.ofLp 1 * (ev x) ((MvPolynomial.pderiv 1) (YP t)) + x.ofLp 2 * (ev x) ((MvPolynomial.pderiv 2) (YP t)) = ↑(mt t) * (ev x) (YP t)
    simp [Fin.sum_univ_four,L,pd,pg,nsq]
    linear_combination (ga a z x*v.1 x)*(p/2-2*a*q+2*a*z*r)
def At (a t τ i : ℕ) : DS Space := lc' (qn t) (fun s => qc t s (mt τ) (al (mt τ) i) (zc (mt τ) i-Rz a)) fun s => tmul (((Tm.dist (ce a)).pow (qk t s)).mul (((Tm.co 2).sub (Tm.const (Rz a))).pow (ql s))) (io (bs τ i))
lemma m7 {t} (h : t<13) : mt t<7 := by unfold Numerics.mt; omega
def vec (t : ℕ) (c : ℕ → ℝ) := lc' (nb (mt t)) c (bs t)
def po (t u : ℕ) := vec t (Co (mt t) u)
def pp (a : ℕ) := po (ty a) (lc a)
def st (k a t u : ℕ) := vec t (St k (mt t) a u)
def ph (k t j : ℕ) := vec t (Ph k (mt t) j)
def er (k a τ j : ℕ) := ∑ t ∈ range 4, lc' (nb (mt τ)) (cf k (mt τ) j a t) (At a t τ)
lemma osum {V : Type} [AddCommGroup V] [Module ℝ V] (B : LinearMap.BilinForm ℝ V) (f g : ℕ → V) (h : ∀ t<13, ∀ u<13, t≠u → B (f t) (g u) = 0) : B (∑ t ∈ range 13, f t) (∑ t ∈ range 13, g t) = ∑ t ∈ range 13, B (f t) (g t) := by
  rw [B.sum_left]; refine scr fun t a => ?_
  --> t : ℕ;  a : t < 13  ⊢ (B (f t)) (∑ t ∈ range 13, g t) = (B (f t)) (g t)
  rw [map_sum]; /-> ⊢ ∑ x ∈ range 13, (B (f t)) (g x) = (B (f t)) (g t) -/ exact sum_eq_single_of_mem _ (mem_range.2 a) fun u b n => h t a u (mem_range.1 b) n.symm
lemma lc_c {V : Type} [AddCommGroup V] [Module ℝ V] {n c d} (f : ℕ → V) (h : ∀ i<n, c i = d i) : lc' n c f = lc' n d f := sum_congr rfl fun i k => by rw [h i (mem_range.1 k)]
variable (H : Facts)
include H
section
variable {τ σ i j : ℕ} (hτ : τ<13) (hσ : σ<13) (hi : i<nb (Numerics.mt τ)) (hj : j<nb (Numerics.mt σ))
include hτ hi
lemma ap : 0<al (mt τ) i := (F2 H _ (m7 hτ)).2 i hi
lemma bs_v (x) : (bs τ i).1 x = nr (mt τ) i*(ev x (YP τ)*ga (al (mt τ) i) (zc (mt τ) i) x) := by rw [bs,dif_pos (ap H hτ hi)]; /-> ⊢ ↑(nr (mt τ) i • ⟨pg (al (mt τ) i) (zc (mt τ) i) (YP τ), ⋯⟩) x = … -/ rfl
lemma At_p (a) {t} (ht : t<4) (v) : W2 (ce a) (At a t τ i) (io v) = FT a t (bs τ i) v := by
  interval_cases t
  --> ht : 0 < 4  ⊢ ((W2 (ce a)) (At a 0 τ i)) (io v) = ((FT a 0) (bs τ i)) v
  · rw [FT,if_pos rfl,bs,dif_pos (ap H hτ hi),FD.smul_left,FD_pg (ap H hτ hi) hτ,←integral_const_mul,W2_eq]
    --> ⊢ ∫ (x : Space), (‖x - ce a‖ ^ 2)⁻¹ * (↑(At a 0 τ i) x * ↑(io v) x) = ∫ (a : Space), nr (mt τ) i * (((2 * ↑(mt τ) + 3) * al (mt τ) i + 2.42 - 2 * al (mt τ) i ^ 2 * ‖a - zv (zc (mt τ) i)‖ ^ 2) * pg (al (mt τ) i) (zc (mt τ) i) (YP τ) a * ↑v a)
    apply integral_congr_ae; filter_upwards [ane (ce a)] with x n
    --> x : Space;  n : ‖x - ce a‖ ≠ 0
    --> ⊢ … = nr (mt τ) i * ((… - 2 * al (mt τ) i ^ 2 * ‖x - zv (zc (mt τ) i)‖ ^ 2) * pg (al (mt τ) i) (zc (mt τ) i) (YP τ) x * ↑v x)
    rw [show ‖x-zv (zc (mt τ) i)‖^2 = ‖x-ce a‖^2-2*(zc (mt τ) i-Rz a)*(x 2-Rz a)+(zc (mt τ) i-Rz a)^2 by simp [nsq,ce]; /-> ⊢ x.ofLp 0 ^ 2 + x.ofLp 1 ^ 2 + (x.ofLp 2 - zc (mt τ) i) ^ 2 = x.ofLp 0 ^ 2 + x.ofLp 1 ^ 2 + (x.ofLp 2 - Rz a) ^ 2 - … + (zc (mt τ) i - Rz a) ^ 2 -/ ring]
    --> ⊢ … = nr (mt τ) i * ((… - 2 * al (mt τ) i ^ 2 * (‖x - ce a‖ ^ 2 - 2 * (zc (mt τ) i - Rz a) * (x.ofLp 2 - Rz a) + (zc (mt τ) i - Rz a) ^ 2)) * … * ↑v x)
    simp [At,lc',qn,qc,qk,ql,sum_range_succ,bs_v H hτ hi,pg]; field_simp; /-> ⊢ nr (mt τ) i * (ev x) (YP τ) * ga (al (mt τ) i) (zc (mt τ) i) x * (… - 2 * al (mt τ) i ^ 2 * (zc (mt τ) i - Rz a) ^ 2 + al (mt τ) i ^ 2 * (zc (mt τ) i - Rz a) * 4 * (x.ofLp 2 - Rz a) + -(‖x - ce a‖ ^ 2 * 2 * al (mt τ) i ^ 2)) * ↑v x = nr (mt τ) i * (ev x) (YP τ) * ga (al (mt τ) i) (zc (mt τ) i) x * ↑v x * ((2 * ↑(mt τ) + 3) * al (mt τ) i + 2.42 - …) -/ ring
  --> ht : 1 < 4  ⊢ ((W2 (ce a)) (At a 1 τ i)) (io v) = ((FT a 1) (bs τ i)) v
  all_goals
    simp [FT,FS_eq,FV,FA,W1_eq,W2_eq,At,lc',qn,qc,qk,ql] <;> (apply integral_congr_ae; filter_upwards [ane (ce a)] with x n; field_simp)
include hσ hj
lemma At_0 (a t u) : W2 (ce a) (At a t τ i) (At a u σ j) = if τ=σ then Gf (mt τ) a t i u j else 0 := by
  have e (z x) (p) : ga p z (x+ce a) = ga p (z-Rz a) x := by simp [ga,nsq,ce]; left; /-> ⊢ (x.ofLp 2 + Rz a - z) ^ 2 = (x.ofLp 2 - (z - Rz a)) ^ 2 -/ ring
  have y (t x) : ev (x+ce a) (YP t) = ev x (YP t) := by simp [YP,ce]
  have K (k l k' l' h h') := (show W2 (ce a) (tmul (w:=fun x => ‖x-ce a‖^k*(x 2-Rz a)^l) h (io (bs τ i))) (tmul (w:=fun x => ‖x-ce a‖^k'*(x 2-Rz a)^l') h' (io (bs σ j))) = _ from
    Eq.trans (by
      --> k l k' l' : ℕ;  h : Tm fun x => ‖x - ce a‖ ^ k * (x.ofLp 2 - Rz a) ^ l
      --> h' : Tm fun x => ‖x - ce a‖ ^ k' * (x.ofLp 2 - Rz a) ^ l'
      --> ⊢ ((W2 (ce a)) ((tmul h) (io (bs τ i)))) ((tmul h') (io (bs σ j))) = nr (mt τ) i * nr (mt σ) j * ∫ (x : Space), (‖x‖ ^ 2)⁻¹ * (‖x‖ ^ (k + k') * x.ofLp 2 ^ (l + l') * ((ev x) (YP τ) * ga (al (mt τ) i) (zc (mt τ) i - Rz a) x * ((ev x) (YP σ) * ga (al (mt σ) j) (zc (mt σ) j - Rz a) x)))
      rw [W2_eq,←integral_add_right_eq_self _ (ce a)]; simp only [←integral_const_mul]; congr 1; ext x
      --> x : Space
      --> ⊢ (‖x + ce a - ce a‖ ^ 2)⁻¹ * (↑((tmul h) (io (bs τ i))) (x + ce a) * ↑((tmul h') (io (bs σ j))) (x + ce a)) = nr (mt τ) i * nr (mt σ) j * ((‖x‖ ^ 2)⁻¹ * …)
      simp only [tmul_v,io_v,bs_v H hτ hi,bs_v H hσ hj,e,y]; simp [ce]; /-> ⊢ (‖x‖ ^ 2)⁻¹ * (‖x‖ ^ k * x.ofLp 2 ^ l * (nr (mt τ) i * ((ev x) (YP τ) * …)) * (‖x‖ ^ k' * x.ofLp 2 ^ l' * (nr (mt σ) j * …))) = nr (mt τ) i * nr (mt σ) j * ((‖x‖ ^ 2)⁻¹ * (‖x‖ ^ (k + k') * x.ofLp 2 ^ (l + l') * ((ev x) (YP τ) * ga (al (mt τ) i) (zc (mt τ) i - Rz a) x * ((ev x) (YP σ) * ga (al (mt σ) j) (zc (mt σ) j - Rz a) x)))) -/ ring)
    (congrArg (nr (mt τ) i*nr (mt σ) j*·) (int1 (ap H hτ hi) (ap H hσ hj) τ σ (zc (mt τ) i-Rz a) (zc (mt σ) j-Rz a) (k+k') (l+l'))))
  rw [At,At,lcl]; simp only [lcr,K,F1 H τ hτ σ hσ]
  split_ifs with h; swap; /-> h : ¬τ = σ  ⊢ (long) -/ simp
  --> h : τ = σ  ⊢ (long)
  subst h; simp only [Gf,JJ,show (mt τ+mt τ)/2=mt τ by omega]; sx; sc; /-> hσ : τ < 13;  hj : j < nb (mt τ);  a✝¹ : i✝¹ ∈ range (qn t);  a✝ : i✝ ∈ range (qn u)  ⊢ (long) -/ ring
lemma At_g (a t u) : W2 (ce a) (At a t τ i) (At a u σ j) = if τ=σ then GG (mt τ) a t i u j else 0 := by
  have G (m t i u j) (h : j ≤ i) (k : i<nb m) : Gh m a t i u j = Gf m a t i u j := by
    cases m <;> simp +contextual [Gh,G0,G1,h,k]
  split_ifs with h; swap; /-> h : ¬τ = σ  ⊢ ((W2 (ce a)) (At a t τ i)) (At a u σ j) = 0 -/ rw [At_0 H hτ hσ hi hj,if_neg h]
  --> h : τ = σ  ⊢ ((W2 (ce a)) (At a t τ i)) (At a u σ j) = GG (mt τ) a t i u j
  subst h; rw [GG]; split_ifs with l
  --> hσ : τ < 13;  hj : j < nb (mt τ);  l : j ≤ i
  --> ⊢ ((W2 (ce a)) (At a t τ i)) (At a u τ j) = Gh (mt τ) a t i u j
  · rw [At_0 H hτ hτ hi hj,if_pos rfl,G _ _ _ _ _ l hi]
  --> hσ : τ < 13;  hj : j < nb (mt τ);  l : ¬j ≤ i
  --> ⊢ ((W2 (ce a)) (At a t τ i)) (At a u τ j) = Gh (mt τ) a u j t i
  · rw [W2,wB_s,←W2,At_0 H hτ hτ hj hi,if_pos rfl,G _ _ _ _ _ (by omega) hj]
lemma FT_b (a t) (h : t<4) : FT a t (bs τ i) (bs σ j) = if τ=σ then GG (mt τ) a t i 3 j else 0 := by
  rw [←At_p H hτ hi a h,←At_g H hτ hσ hi hj]; congr 1; ext; /-> x✝ : Space  ⊢ ↑(io (bs σ j)) x✝ = ↑(At a 3 σ j) x✝ -/ simp [At,lc',qn,qc,qk,ql]
end
def Mat (B : BF) (G : ℕ → ℕ → ℕ → ℝ) := ∀ τ<13, ∀ σ<13, ∀ i<nb (mt τ), ∀ j<nb (mt σ), B (bs τ i) (bs σ j) = if τ=σ then G (mt τ) i j else 0
lemma mS : Mat FS fun m i j => GG m 0 2 i 2 j := fun τ a σ b i c j d => by
  --> ⊢ (FS (bs τ i)) (bs σ j) = if τ = σ then (fun m i j => GG m 0 2 i 2 j) (mt τ) i j else 0
  rw [←At_g H a b c d,FS_eq,W2_eq]; apply integral_congr_ae; filter_upwards [ane (ce 0)] with x n
  --> x : Space;  n : ‖x - ce 0‖ ≠ 0
  --> ⊢ ↑(bs τ i) x * ↑(bs σ j) x = (‖x - ce 0‖ ^ 2)⁻¹ * (↑(At 0 2 τ i) x * ↑(At 0 2 σ j) x)
  simp [At,lc',qn,qc,qk,ql]; /-> ⊢ ↑(bs τ i) x * ↑(bs σ j) x = (‖x - ce 0‖ ^ 2)⁻¹ * (‖x - ce 0‖ * ↑(bs τ i) x * (‖x - ce 0‖ * ↑(bs σ j) x)) -/ field_simp
lemma mD : Mat FD fun m i j => GG m 0 0 i 3 j := fun τ a σ b i c j d => FT_b H a b c d 0 0 (by simp)
lemma mV (e) : Mat (FV e) fun m i j => GG m e 2 i 3 j := fun τ a σ b i c j d => FT_b H a b c d e 2 (by simp)
lemma mA : Mat (FA 0) fun m i j => GG m 0 3 i 3 j := fun τ a σ b i c j d => FT_b H a b c d 0 3 (by simp)
lemma mH : Mat FH Hm := fun τ a σ b i c j d => by
  --> ⊢ (FH (bs τ i)) (bs σ j) = if τ = σ then Hm (mt τ) i j else 0
  simp [FH,mD H τ a σ b i c j d,mV H _ τ a σ b i c j d]; split_ifs with h
  --> h : τ = σ  ⊢ GG (mt τ) 0 0 i 3 j - ∑ x ∈ range 4, Zn x * GG (mt τ) x 2 i 3 j = Hm (mt τ) i j
  · subst h; /-> b : τ < 13;  d : j < nb (mt τ) -/ simp [Hm,c,d]
  --> h : ¬τ = σ  ⊢ 0 - 0 = 0
  · simp
lemma mB (k e) : Mat (FB k e) fun m i j => th k e*GG m 0 0 i 3 j-Zn e*GG m e 2 i 3 j := fun τ a σ b i c j d => by
  --> ⊢ ((FB k e) (bs τ i)) (bs σ j) = if τ = σ then (fun m i j => th k e * GG m 0 0 i 3 j - Zn e * GG m e 2 i 3 j) (mt τ) i j else 0
  simp [FB,mD H τ a σ b i c j d,mV H _ τ a σ b i c j d]; /-> ⊢ ((if τ = σ then th k e * GG (mt τ) 0 0 i 3 j else 0) - if τ = σ then Zn e * GG (mt τ) e 2 i 3 j else 0) = if τ = σ then th k e * GG (mt τ) 0 0 i 3 j - Zn e * GG (mt τ) e 2 i 3 j else 0 -/ split_ifs <;> simp
omit H in
lemma Mat.o {B G} (h : Mat B G) {τ σ} (a : τ<13) (b : σ<13) (n : τ≠σ) (c d) : B (vec τ c) (vec σ d) = 0 := by
  rw [vec,vec,lcl]; simp only [lcr]
  --> ⊢ ∑ x ∈ range (nb (mt τ)), c x * ∑ i ∈ range (nb (mt σ)), d i * (B (bs τ x)) (bs σ i) = 0
  exact sum_eq_zero fun i hi => by rw [sum_eq_zero fun j hj => by rw [h τ a σ b _ (mem_range.1 ‹_›) _ (mem_range.1 ‹_›),if_neg n,mul_zero],mul_zero]
omit H in
lemma Mat.q {B G} (h : Mat B G) {τ} (a : τ<13) (c d) : B (vec τ c) (vec τ d) = qf (nb (mt τ)) (G (mt τ)) c d := by
  rw [vec,vec,lcq]; /-> ⊢ qf (nb (mt τ)) (fun i j => (B (bs τ i)) (bs τ j)) c d = qf (nb (mt τ)) (G (mt τ)) c d -/ exact qf_c fun i b j c => by rw [h τ a τ a i b j c,if_pos rfl]
omit H in
lemma Mat.v {B G} (h : Mat B G) {τ} (a : τ<13) (c d) : B (vec τ c) (vec τ d) = ∑ i ∈ range (nb (mt τ)), (∑ j ∈ range (nb (mt τ)), c j*G (mt τ) j i)*d i := by
  rw [h.q a,qf,sum_comm]; /-> ⊢ ∑ y ∈ range (nb (mt τ)), ∑ x ∈ range (nb (mt τ)), c x * G (mt τ) x y * d y = … -/ sx
lemma po_on {t u v} (ht : t<13) (hu : u<no (mt t)) (hv : v<no (mt t)) : FS (po t u) (po t v) = if u=v then 1 else 0 := by
  have le := (F2 H _ (m7 ht)).1; have P := F6 H _ (m7 ht)
  --> le : npr (mt t) ≤ nb (mt t);  P : ∀ u < no (mt t), 0 < GN (mt t) u
  let c (u) := lc' (npr (mt t)) (C0 (mt t) u) (bs t)
  let o (u) := lc' (no (mt t)) (GS (mt t) u) c
  have a (u v) : FS (c u) (c v) = S0 (mt t) u v := (lcq _ _ _ _ _ _).trans (qf_c (m':=fun i j => GG (mt t) 0 2 i 2 j) fun i a j b => by rw [mS H t ht t ht i (by omega) j (by omega),if_pos rfl])
  have b (u k) : ∑ j ∈ range (no (mt t)), S0 (mt t) u j*GS (mt t) k j = FS (c u) (o k) := by simp only [o,lcr,a,mul_comm]
  have g (u) : FS (c u) (o u) = GN (mt t) u := (b u u).symm
  have r (u) (h : u<no (mt t)) : o u = c u-lc' u (fun k => FS (c u) (o k)/GN (mt t) k) o := by
    rw [lclc]; refine (lc_c c fun v _ => by rw [GS,if_pos h]).trans ?_
    --> ⊢ lc' (no (mt t)) (fun v => ↑(if u = v then 1 else 0) - ∑ k ∈ range u, ((∑ j ∈ range (no (mt t)), S0 (mt t) u j * GS (mt t) k j) / ∑ j ∈ range (no (mt t)), S0 (mt t) k j * GS (mt t) k j) * GS (mt t) k v) c = c u - lc' (no (mt t)) (fun i => ∑ u_1 ∈ range u, (FS (c u)) (o u_1) / GN (mt t) u_1 * GS (mt t) u_1 i) c
    simp only [b,g]; /-> ⊢ lc' (no (mt t)) (fun v => ↑(if u = v then 1 else 0) - ∑ x ∈ range u, (FS (c u)) (o x) / GN (mt t) x * GS (mt t) x v) c = … -/ simp [lc',sub_smul,h]
  have O (u) : u<no (mt t) → (∀ k<u, FS (o u) (o k) = 0) ∧ FS (o u) (o u) = GN (mt t) u := by
    induction u using Nat.strong_induction_on with | _ u ih =>
    --> ih : ∀ m < u, m < no (mt t) → (∀ k < m, (FS (o m)) (o k) = 0) ∧ (FS (o m)) (o m) = GN (mt t) m
    intro h
    --> h : u < no (mt t)
    have z (k) (l : k<u) : FS (o u) (o k) = 0 := by
      rw [r u h,FS.sub_left,lcl _ u,sum_eq_single_of_mem k (mem_range.2 l),(ih k l (by omega)).2,div_mul_cancel₀ _ (P k (by omega)).ne',sub_self]
      --> ⊢ ∀ b ∈ range u, b ≠ k → (FS (c u)) (o b) / GN (mt t) b * (FS (o b)) (o k) = 0
      intro j hj n; rw [mem_range] at hj; obtain n|n := n.lt_or_gt
      --> j : ℕ;  hj : j < u;  n✝ : j ≠ k;  n : j < k  ⊢ (FS (c u)) (o j) / GN (mt t) j * (FS (o j)) (o k) = 0
      · rw [FS_s (o j),(ih k l (by omega)).1 j n,mul_zero]
      --> j : ℕ;  hj : j < u;  n✝ : j ≠ k;  n : k < j  ⊢ (FS (c u)) (o j) / GN (mt t) j * (FS (o j)) (o k) = 0
      · rw [(ih j hj (by omega)).1 k n,mul_zero]
    refine ⟨z,?_⟩
    --> ⊢ (FS (o u)) (o u) = GN (mt t) u
    nth_rw 2 [r u h]; /-> ⊢ (FS (o u)) (c u - lc' u (fun k => (FS (c u)) (o k) / GN (mt t) k) o) = GN (mt t) u -/ rw [map_sub,lcr _ u,sum_eq_zero fun k l => by rw [z k (mem_range.1 l),mul_zero],sub_zero,FS_s,g]
  have e (u) (h : u<no (mt t)) : po t u = (√(GN (mt t) u))⁻¹•o u := by
    simp only [o,c,lclc]; rw [lc',smul_sum]
    --> ⊢ po t u = ∑ x ∈ range (npr (mt t)), (√(GN (mt t) u))⁻¹ • (∑ u_1 ∈ range (no (mt t)), GS (mt t) u u_1 * C0 (mt t) u_1 x) • bs t x
    exact cut le (fun i a => by rw [Co,if_pos ⟨a,h⟩,smul_smul]; congr 1; sx; sc; ring) fun i a => by simp [Co,a.not_gt]
  rw [e u hu,e v hv,FS.smul_left,FS.smul_right]
  --> ⊢ (√(GN (mt t) u))⁻¹ * ((√(GN (mt t) v))⁻¹ * (FS (o u)) (o v)) = if u = v then 1 else 0
  obtain l|rfl|l := lt_trichotomy u v
  --> l : u < v
  · rw [FS_s,(O v hv).1 u l]; /-> ⊢ (√(GN (mt t) u))⁻¹ * ((√(GN (mt t) v))⁻¹ * 0) = if u = v then 1 else 0 -/ simp [l.ne]
  --> hv : u < no (mt t)
  --> ⊢ (√(GN (mt t) u))⁻¹ * ((√(GN (mt t) u))⁻¹ * (FS (o u)) (o u)) = if u = u then 1 else 0
  · have := P u hu; rw [(O u hu).2,if_pos rfl]; field_simp; /-> this : 0 < GN (mt t) u  ⊢ GN (mt t) u = √(GN (mt t) u) ^ 2 -/ rw [sq_sqrt this.le]
  --> l : v < u
  · rw [(O u hu).1 v l]; simp [l.ne']
lemma pp_on {a b} (h : a<M) (k : b<M) : FS (pp a) (pp b) = if a=b then 1 else 0 := by
  obtain ⟨a1,a2,a3⟩ := F4 H a h; obtain ⟨b1,b2,b3⟩ := F4 H b k
  --> a1 : ty a < 13;  a2 : lc a < no (mt (ty a));  a3 : oi (ty a) (lc a) = a;  b1 : ty b < 13
  --> b2 : lc b < no (mt (ty b));  b3 : oi (ty b) (lc b) = b
  by_cases e : ty a=ty b
  --> e : ty a = ty b
  · rw [pp,pp,e,po_on H b1 (e ▸ a2) b2]; congr 1; /-> ⊢ (lc a = lc b) = (a = b) -/ grind
  --> e : ¬ty a = ty b
  · rw [if_neg (by grind)]; /-> ⊢ (FS (pp a)) (pp b) = 0 -/ exact (mS H).o a1 b1 e _ _
lemma st_v {t} (ht : t<13) (k a u d) : FB k a (st k a t u) (vec t d) = ∑ i ∈ range (nb (mt t)), Bs k (mt t) a u i*d i := by
  rw [st,(mB H k a).v ht]; /-> ⊢ ∑ i ∈ range (nb (mt t)), (∑ j ∈ range (nb (mt t)), St k (mt t) a u j * (th k a * GG (mt t) 0 0 j 3 i - Zn a * GG (mt t) a 2 j 3 i)) * d i = … -/ exact scr fun i h => by rw [Bs,if_pos h]
lemma coer {k a} (hk : k<3) (h4 : a<4) (v) : 0 ≤ FB k a v v+∑ t ∈ range 13, ∑ u ∈ range (ng k (mt t)), FB k a (st k a t u) v^2 := by
  obtain ⟨L,hL⟩ := hyd (nh k) (ce a)
  --> L : ↥(NS Space) →ₗ[ℝ] ↥(Ix (nh k)) → ℝ
  --> hL : ∀ (f : ↥(NS Space)), L f = 0 → 4.4 * (↑(nh k) + 1) * ((W1 (ce a)) (io f)) (io f) ≤ (Kin f) f + 4.84 * (W0 (io f)) (io f)
  have P (f) (h : L f=0) : 0 ≤ FB k a f f := by
    have z : 0 ≤ th k a := by unfold th Zn; /-> ⊢ 0 ≤ ↑(if a = 0 then 3 else if a = 1 then 2 else if a = 2 then 2 else 1) / ((↑(nh k) + 1) * 2.2) -/ positivity
    have := mul_le_mul_of_nonneg_left (hL f h) z
    --> this : th k a * (4.4 * (↑(nh k) + 1) * ((W1 (ce a)) (io f)) (io f)) ≤ th k a * ((Kin f) f + 4.84 * (W0 (io f)) (io f))
    rw [FB,show Zn a = th k a*((nh k+1)*2.2) by unfold th; field_simp]; simp [FD,FS,FV]; /-> ⊢ th k a * ((↑(nh k) + 1) * 2.2) * ((W1 (ce a)) (io f)) (io f) ≤ th k a * (2⁻¹ * (Kin f) f) + th k a * (2.42 * (W0 (io f)) (io f)) -/ linarith
  let s := (range 13).sigma fun t => range (ng k (mt t))
  let G := Fintype.linearCombination ℝ fun i : s => st k a i.1.1 i.1.2
  have N (c) : FB k a (G c) (G c)+∑ i, c i^2 ≤ 0 := by
    obtain ⟨d,rfl⟩ : ∃ d : ℕ → ℕ → ℝ, c = fun i : s => d i.1.1 i.1.2 := ⟨fun t u => if h : ⟨t,u⟩ ∈ s then c ⟨_,h⟩ else 0,by ext i; /-> i : ↥s  ⊢ c i = (fun t u => if h : ⟨t, u⟩ ∈ s then c ⟨⟨t, u⟩, h⟩ else 0) (↑i).fst (↑i).snd -/ simp⟩
    --> ⊢ ((FB k a) (G fun i => d (↑i).fst (↑i).snd)) (G fun i => d (↑i).fst (↑i).snd) + ∑ i, (fun i => d (↑i).fst (↑i).snd) i ^ 2 ≤ 0
    have : G (fun i => d i.1.1 i.1.2) = ∑ t ∈ range 13, lc' (ng k (mt t)) (d t) (st k a t) := (sum_coe_sort s fun i => d i.1 i.2•st k a i.1 i.2).trans (sum_sigma _ _ _)
    rw [this,sum_coe_sort s fun i => d i.1 i.2^2,sum_sigma,osum _ _ _ fun t p u q n => by simp [lcl,lcr,st,(mB H k a).o p q n],←sum_add_distrib]
    --> ⊢ ∑ x ∈ range 13, (((FB k a) (lc' (ng k (mt x)) (d x) (st k a x))) (lc' (ng k (mt x)) (d x) (st k a x)) + ∑ s ∈ range (ng k (mt x)), d ⟨x, s⟩.fst ⟨x, s⟩.snd ^ 2) ≤ 0
    refine sum_nonpos fun t h => ?_; rw [mem_range] at h
    --> t : ℕ;  h : t < 13
    --> ⊢ ((FB k a) (lc' (ng k (mt t)) (d t) (st k a t))) (lc' (ng k (mt t)) (d t) (st k a t)) + ∑ s ∈ range (ng k (mt t)), d ⟨t, s⟩.fst ⟨t, s⟩.snd ^ 2 ≤ 0
    have := pq (F8 H k hk _ (m7 h) a h4) (d t)
    --> this : 0 ≤ qf (ng k (mt t)) (fun u v => -∑ i ∈ range (nb (mt t)), Bs k (mt t) a u i * St k (mt t) a v i - ↑(if u = v then 1 else 0)) (d t) (d t)
    simp only [←st_v H h,Nat.cast_ite,Nat.cast_one,Nat.cast_zero,qf_sub,qf_neg,qf_d,one_mul] at this
    --> this : 0 ≤ -qf (ng k (mt t)) (fun i j => ((FB k a) (st k a t i)) (vec t (St k (mt t) a j))) (d t) (d t) - ∑ x ∈ range (ng k (mt t)), d t x ^ 2
    rw [lcq]; simp only [st] at *; /-> this : 0 ≤ -qf (ng k (mt t)) (fun i j => ((FB k a) (vec t (St k (mt t) a i))) (vec t (St k (mt t) a j))) (d t) (d t) - …  ⊢ qf (ng k (mt t)) (fun i j => ((FB k a) (vec t (St k (mt t) a i))) (vec t (St k (mt t) a j))) (d t) (d t) + ∑ x ∈ range (ng k (mt t)), d t x ^ 2 ≤ 0 -/ linarith
  have I : Injective (L.comp G) := (injective_iff_map_eq_zero _).2 fun c h => funext fun i => by
    --> c : ↥s → ℝ;  h : (L ∘ₗ G) c = 0;  i : ↥s  ⊢ c i = 0 i
    have := single_le_sum (fun i _ => sq_nonneg (c i)) (mem_univ i)
    --> this : c i ^ 2 ≤ ∑ x, c x ^ 2
    simp only [Pi.zero_apply]; /-> ⊢ c i = 0 -/ nlinarith [P (G c) h,N c]
  obtain ⟨c,hc⟩ := (LinearMap.injective_iff_surjective_of_finrank_eq_finrank (le_antisymm (LinearMap.finrank_le_finrank_of_injective I) (by
    --> ⊢ Module.finrank ℝ (↥(Ix (nh k)) → ℝ) ≤ Module.finrank ℝ (↥s → ℝ)
    simp only [Module.finrank_fintype_fun_eq_card,Fintype.card_coe]; simp only [s,card_sigma,card_range]
    --> ⊢ #(Ix (nh k)) ≤ ∑ x ∈ range 13, ng k (mt x)
    refine le_trans ?_ (F7 H k hk).1
    --> ⊢ #(Ix (nh k)) ≤ if k = 1 then 140 else 55
    unfold nh; split_ifs <;> decide +kernel))).1 I (L v)
  --> c : ↥s → ℝ;  hc : (L ∘ₗ G) c = L v
  have p := P (v-G c) (by rw [map_sub,←hc]; /-> ⊢ (L ∘ₗ G) c - L (G c) = 0 -/ simp)
  --> p : 0 ≤ ((FB k a) (v - G c)) (v - G c)
  have e : FB k a (G c) v = ∑ i, c i*FB k a (st k a i.1.1 i.1.2) v := by simp [G,Fintype.linearCombination_apply]
  have q : 0 ≤ ∑ i : s, (c i+FB k a (st k a i.1.1 i.1.2) v)^2 := by positivity
  simp only [add_sq,sum_add_distrib,mul_assoc,←mul_sum,←e] at q
  --> q : 0 ≤ ∑ x, c x ^ 2 + 2 * ((FB k a) (G c)) v + ∑ x, ((FB k a) (st k a (↑x).fst (↑x).snd)) v ^ 2
  rw [sum_coe_sort s fun i => FB k a (st k a i.1 i.2) v^2,sum_sigma] at q
  --> q : 0 ≤ … + ∑ a_1 ∈ range 13, ∑ s ∈ range (ng k (mt a_1)), ((FB k a) (st k a ⟨a_1, s⟩.fst ⟨a_1, s⟩.snd)) v ^ 2
  have y : FB k a v (G c) = FB k a (G c) v := by simp [FB,FD_s v,FV_s _ v]
  simp only [map_sub,LinearMap.sub_apply] at p q; /-> p : 0 ≤ ((FB k a) v) v - ((FB k a) (G c)) v - (((FB k a) v) (G c) - ((FB k a) (G c)) (G c));  q : 0 ≤ … + ∑ x ∈ range 13, ∑ x_1 ∈ range (ng k (mt x)), ((FB k a) (st k a x x_1)) v ^ 2 -/ linarith [N c]
lemma er_l {k t j} (ht : t<13) (hj : j<nz k (mt t)) (v) : ∑ a ∈ range 4, W2 (ce a) (er k a t j) (io v) = FH (ph k t j) v+lam k*FA 0 (ph k t j) v+FH (vec t (Gc (mt t) j)) v-FS (lc' (no (mt t)) (Lp k (mt t) j) (po t)) v-∑ a ∈ range 4, FB k a (lc' (ng k (mt t)) (Lg k (mt t) j a) (st k a t)) v := by
  unfold po st ph vec er; simp only [lclc,LinearMap.BilinForm.sum_left,lcl,←Ga.eq_1,mul_sum (range (nb _)),sum_comm (s:=range 4) (t:=range (nb _)),←sum_add_distrib,←sum_sub_distrib]
  --> ⊢ ∑ y ∈ range (nb (mt t)), ∑ x ∈ range 4, ∑ x_1 ∈ range 4, cf k (mt t) j x x_1 y * ((W2 (ce x)) (At x x_1 t y)) (io v) = ∑ x ∈ range (nb (mt t)), (Ph k (mt t) j x * (FH (bs t x)) v + lam k * (Ph k (mt t) j x * ((FA 0) (bs t x)) v) + Gc (mt t) j x * (FH (bs t x)) v - (∑ u ∈ range (no (mt t)), Numerics.Lp k (mt t) j u * Co (mt t) u x) * (FS (bs t x)) v - ∑ x_1 ∈ range 4, Ga k (mt t) j x_1 x * ((FB k x_1) (bs t x)) v)
  refine scr fun i hi => ?_
  --> i : ℕ;  hi : i < nb (mt t)
  --> ⊢ ∑ x ∈ range 4, ∑ x_1 ∈ range 4, cf k (mt t) j x x_1 i * ((W2 (ce x)) (At x x_1 t i)) (io v) = Ph k (mt t) j i * (FH (bs t i)) v + lam k * (Ph k (mt t) j i * ((FA 0) (bs t i)) v) + Gc (mt t) j i * (FH (bs t i)) v - (∑ u ∈ range (no (mt t)), Numerics.Lp k (mt t) j u * Co (mt t) u i) * (FS (bs t i)) v - ∑ x ∈ range 4, Ga k (mt t) j x i * ((FB k x) (bs t i)) v
  rw [scr fun a _ => scr fun u h => by rw [At_p H ht hi a h,cf,if_pos ⟨hj,hi⟩]]
  --> ⊢ ∑ i_1 ∈ range 4, ∑ i_2 ∈ range 4, cg k (mt t) j i_1 i_2 i * ((FT i_1 i_2) (bs t i)) v = …
  simp [sum_range_succ,cg,FT,FH,FB]; ring
lemma er_q {k t j} (ht : t<13) (hj : j<nz k (mt t)) (a l) : W2 (ce a) (er k a t j) (er k a t l) = ∑ u ∈ range 4, ∑ i ∈ range (nb (mt t)), cG k (mt t) j a u i*cf k (mt t) l a u i := by
  have z (j u i) (h : 0<a ∧ u%2=1) : cf k (mt t) j a u i = 0 := by simp [cf,cg,h.1.ne',show u≠0 by omega,show u≠2 by omega]
  nth_rw 2 [er]; rw [map_sum]; refine scr fun u _ => ?_; rw [lcr]; refine scr fun i hi => ?_
  --> u : ℕ;  x✝ : u < 4;  i : ℕ;  hi : i < nb (mt t)
  --> ⊢ cf k (mt t) l a u i * ((W2 (ce a)) (er k a t j)) (At a u t i) = cG k (mt t) j a u i * cf k (mt t) l a u i
  by_cases h : 0<a ∧ u%2=1; /-> h : 0 < a ∧ u % 2 = 1 -/ simp [z _ _ _ h]
  --> h : ¬(0 < a ∧ u % 2 = 1)
  rw [mul_comm,cG,if_pos ⟨hj,hi,h⟩,er,LinearMap.BilinForm.sum_left]; congr 1; refine scr fun s _ => ?_
  --> s : ℕ;  x✝ : s < 4
  --> ⊢ ((W2 (ce a)) (lc' (nb (mt t)) (cf k (mt t) j a s) (At a s t))) (At a u t i) = if 0 < a ∧ s % 2 = 1 then 0 else ∑ l ∈ range (nb (mt t)), cf k (mt t) j a s l * GG (mt t) a s l u i
  rw [lcl]; split_ifs with h; /-> h : 0 < a ∧ s % 2 = 1  ⊢ ∑ i_1 ∈ range (nb (mt t)), cf k (mt t) j a s i_1 * ((W2 (ce a)) (At a s t i_1)) (At a u t i) = 0 -/ simp [z _ _ _ h]
  --> h : ¬(0 < a ∧ s % 2 = 1)
  --> ⊢ ∑ i_1 ∈ range (nb (mt t)), cf k (mt t) j a s i_1 * ((W2 (ce a)) (At a s t i_1)) (At a u t i) = …
  exact scr fun m hm => by rw [At_g H ht ht hm hi,if_pos rfl]
lemma er_o {t u} (ht : t<13) (hu : u<13) (n : t≠u) (k a j l) : W2 (ce a) (er k a t j) (er k a u l) = 0 := by
  simp only [er,LinearMap.BilinForm.sum_left,lcl]; simp only [map_sum,lcr,mul_sum]
  --> ⊢ ∑ x ∈ range 4, ∑ x_1 ∈ range (nb (mt t)), ∑ x_2 ∈ range 4, ∑ i ∈ range (nb (mt u)), cf k (mt t) j a x x_1 * (cf k (mt u) l a x_2 i * ((W2 (ce a)) (At a x t x_1)) (At a x_2 u i)) = 0
  refine sum_eq_zero fun _ _ => sum_eq_zero fun _ a => sum_eq_zero fun _ _ => sum_eq_zero fun _ b => ?_
  --> x✝⁴ : x✝⁵ ∈ range 4;  a : x✝³ ∈ range (nb (mt t));  x✝¹ : x✝² ∈ range 4;  b : x✝ ∈ range (nb (mt u))
  --> ⊢ cf k (mt t) j a✝ x✝⁵ x✝³ * (cf k (mt u) l a✝ x✝² x✝ * ((W2 (ce a✝)) (At a✝ x✝⁵ t x✝³)) (At a✝ x✝² u x✝)) = 0
  rw [At_g H ht hu (mem_range.1 a) (mem_range.1 b)]; /-> ⊢ cf k (mt t) j a✝ x✝⁵ x✝³ * (cf k (mt u) l a✝ x✝² x✝ * if t = u then GG (mt t) a✝ x✝⁵ x✝³ x✝² x✝ else 0) = 0 -/ simp [n]
lemma block {k t} (hk : k<3) (ht : t<13) (z : ℕ → ℝ) (v Φ G : NS Space) (E : ℕ → DS Space) (hΦ : Φ = lc' (nz k (mt t)) z (ph k t)) (hG : G = lc' (nz k (mt t)) z fun j => vec t (Gc (mt t) j)) (hE : ∀ a, E a = lc' (nz k (mt t)) z (er k a t))
    (h1 : ∀ u<no (mt t), FS (po t u) v = z u-z (no (mt t)+u)-FS (po t u) Φ) (h2 : ∀ a<4, ∀ u<ng k (mt t), FB k a (st k a t u) v = z (2*no (mt t)+(4*u+a))-FB k a (st k a t u) Φ) :
    qf (2*no (mt t)) (Qm k (mt t)) z z+∑ a ∈ range 4, (2*W2 (ce a) (E a) (io v)+1/wh k a*W2 (ce a) (E a) (E a)+∑ u ∈ range (ng k (mt t)), FB k a (st k a t u) v^2) ≤ FH Φ Φ+lam k*FA 0 Φ Φ+2*FH G Φ+2*(FH Φ v+lam k*FA 0 Φ v+FH G v) := by
  have p := pq (F9 H k hk _ (m7 ht)) z
  --> p : 0 ≤ qf (nz k (mt t)) (fun j l => Mx k (mt t) j l - if j < 2 * no (mt t) ∧ l < 2 * no (mt t) then Qm k (mt t) j l else 0) z z
  rw [qf_sub,qf_cut (by simp [nz])] at p
  --> p : 0 ≤ qf (nz k (mt t)) (Mx k (mt t)) z z - qf (2 * no (mt t)) (Qm k (mt t)) z z
  rw [qf_c (m':=fun j l => FH (ph k t j) (ph k t l)+lam k*FA 0 (ph k t j) (ph k t l)+2*FH (vec t (Gc (mt t) j)) (ph k t l)+2*∑ u ∈ range (no (mt t)), Lp k (mt t) j u*dp k (mt t) l u+∑ a ∈ range 4, ∑ u ∈ range (ng k (mt t)), (2*(Lg k (mt t) j a u*dg k (mt t) l a u)-dg k (mt t) j a u*dg k (mt t) l a u)-∑ a ∈ range 4, 1/wh k a*W2 (ce a) (er k a t j) (er k a t l)) (fun j hj l _ => by
    --> j : ℕ;  hj : j < nz k (mt t);  l : ℕ;  x✝ : l < nz k (mt t)
    --> ⊢ Mx k (mt t) j l = (FH (ph k t j)) (ph k t l) + lam k * ((FA 0) (ph k t j)) (ph k t l) + 2 * (FH (vec t (Gc (mt t) j))) (ph k t l) + 2 * ∑ u ∈ range (no (mt t)), Numerics.Lp k (mt t) j u * dp k (mt t) l u + ∑ a ∈ range 4, ∑ u ∈ range (ng k (mt t)), (2 * (Lg k (mt t) j a u * dg k (mt t) l a u) - dg k (mt t) j a u * dg k (mt t) l a u) - ∑ a ∈ range 4, 1 / wh k a * ((W2 (ce a)) (er k a t j)) (er k a t l)
    simp only [Mx,er_q H ht hj,sub_mul,mul_assoc]; congr 3
    --> ⊢ ∑ i ∈ range (nb (mt t)), HP k (mt t) j i * Ph k (mt t) l i = …
    simp only [ph,(mH H).v ht,(mA H).v ht,mul_sum,sum_mul,←sum_add_distrib]
    --> ⊢ … = ∑ x ∈ range (nb (mt t)), ∑ x_1 ∈ range (nb (mt t)), (Ph k (mt t) j x_1 * Hm (mt t) x_1 x * Ph k (mt t) l x + lam k * (Ph k (mt t) j x_1 * GG (mt t) 0 3 x_1 3 x * Ph k (mt t) l x) + 2 * (Gc (mt t) j x_1 * Hm (mt t) x_1 x * Ph k (mt t) l x))
    refine scr fun i hi => ?_; rw [HP,if_pos ⟨hj,hi⟩]; sx; sc; ring)] at p
  simp only [qf_sub,qf_add,qf_cm,qf_sum,qf_r1,←lcq,←hΦ,←hG,←hE] at p
  have a1 (u) (h : u<no (mt t)) : ∑ j ∈ range (nz k (mt t)), z j*dp k (mt t) j u = FS (po t u) v := by
    have this (j : ℕ) : ∑ i ∈ range (nb (mt t)), Ps (mt t) u i*Ph k (mt t) j i = FS (po t u) (ph k t j) := by
      rw [po,ph,(mS H).v ht]; /-> ⊢ … = ∑ i ∈ range (nb (mt t)), (∑ j ∈ range (nb (mt t)), Co (mt t) u j * GG (mt t) 0 2 j 2 i) * Ph k (mt t) j i -/ exact scr fun i h => by rw [Ps,if_pos h]
    simp only [dp,this]
    --> ⊢ ∑ x ∈ range (nz k (mt t)), z x * (↑(if x = u then 1 else 0) - ↑(if x = no (mt t) + u then 1 else 0) - (FS (po t u)) (ph k t x)) = (FS (po t u)) v
    simp [h1 u h,hΦ,lcr,mul_sub,show u<nz k (mt t) by unfold nz; omega,show no (mt t)+u<nz k (mt t) by unfold nz; /-> ⊢ no (mt t) + u < 2 * no (mt t) + 4 * ng k (mt t) -/ omega]
  have a2 (a) (g : a<4) (u) (h : u<ng k (mt t)) : ∑ j ∈ range (nz k (mt t)), z j*dg k (mt t) j a u = FB k a (st k a t u) v := by
    simp [dg,←st_v H ht,h2 a g u h,hΦ,lcr,ph,mul_sub,show 2*no (mt t)+(4*u+a)<nz k (mt t) by unfold nz; /-> ⊢ 2 * no (mt t) + (4 * u + a) < 2 * no (mt t) + 4 * ng k (mt t) -/ omega]
  rw [scr (n:=no _) fun u h => by rw [a1 u h]] at p
  rw [scr (n:=4) fun a g => scr (n:=ng _ _) fun u h => by rw [a2 a g u h]] at p
  have l := scr fun j (h : j<nz k (mt t)) => congrArg (z j*·) (er_l H ht h v)
  --> l : ∑ i ∈ range (nz k (mt t)), z i * ∑ a ∈ range 4, ((W2 (ce a)) (er k a t i)) (io v) = ∑ i ∈ range (nz k (mt t)), z i * ((FH (ph k t i)) v + lam k * ((FA 0) (ph k t i)) v + (FH (vec t (Gc (mt t) i))) v - (FS (lc' (no (mt t)) (Numerics.Lp k (mt t) i) (po t))) v - ∑ a ∈ range 4, ((FB k a) (lc' (ng k (mt t)) (Lg k (mt t) i a) (st k a t))) v)
  simp only [lcl,mul_sub,mul_add,sum_add_distrib,sum_sub_distrib,mul_sum,mul_left_comm (z _) (lam k),sum_comm (s:=range (nz _ _)) (t:=range 4),sum_comm (s:=range (nz _ _)) (t:=range (no _)),sum_comm (s:=range (nz _ _)) (t:=range (ng _ _))] at l
  simp only [←mul_sum (range (nz _ _)),←lcl,←hΦ,←hG,←hE] at l
  --> l : ∑ x ∈ range 4, ((W2 (ce x)) (E x)) (io v) = (FH Φ) v + lam k * ((FA 0) Φ) v + (FH G) v - ∑ y ∈ range (no (mt t)), ∑ x ∈ range (nz k (mt t)), z x * (Numerics.Lp k (mt t) x y * (FS (po t y)) v) - ∑ x ∈ range 4, ∑ y ∈ range (ng k (mt t)), ∑ x_1 ∈ range (nz k (mt t)), z x_1 * (Lg k (mt t) x_1 x y * ((FB k x) (st k x t y)) v)
  simp only [sum_add_distrib,sum_sub_distrib,←mul_sum,sum_mul,mul_assoc,sq] at p ⊢
  --> ⊢ … + (2 * ∑ i ∈ range 4, ((W2 (ce i)) (E i)) (io v) + ∑ x ∈ range 4, 1 / wh k x * ((W2 (ce x)) (E x)) (E x) + ∑ x ∈ range 4, ∑ x_1 ∈ range (ng k (mt t)), ((FB k x) (st k x t x_1)) v * ((FB k x) (st k x t x_1)) v) ≤ …
  linarith
lemma rei {V : Type} [AddCommMonoid V] (f : ℕ → V) : ∑ a ∈ range M, f a = ∑ t ∈ range 13, ∑ u ∈ range (no (mt t)), f (oi t u) := by
  rw [sum_sigma']; have a := F4 H; have b := F5 H
  --> a : ∀ a < M, ty a < 13 ∧ lc a < no (mt (ty a)) ∧ oi (ty a) (lc a) = a
  --> b : ∀ t < 13, ∀ i < no (mt t), oi t i < M ∧ ty (oi t i) = t ∧ lc (oi t i) = i
  --> ⊢ ∑ a ∈ range M, f a = ∑ x ∈ (range 13).sigma fun t => range (no (mt t)), f (oi x.fst x.snd)
  apply sum_nbij' (fun a => ⟨ty a,lc a⟩) (fun i => oi i.1 i.2) <;> simp +contextual [a,b]
lemma onebody {k} (hk : k<3) (f : NS Space) (c m : ℕ → ℝ) (hm : ∀ a<M, m a = FS (pp a) f) (g) (hg : g = lc' M c pp) :
    qf M (Qg k 0 0) m m+qf M (Qg k 0 1) m c+qf M (Qg k 1 0) c m+qf M (Qg k 1 1) c c ≤ FH f f+lam k*FA 0 (f-g) (f-g)-FH g g := by
  have O := F5 H
  --> O : ∀ t < 13, ∀ i < no (mt t), oi t i < M ∧ ty (oi t i) = t ∧ lc (oi t i) = i
  let z (t j : ℕ) := if j<no (mt t) then m (oi t j) else if j<2*no (mt t) then c (oi t (j-no (mt t))) else FB k ((j-2*no (mt t))%4) (st k ((j-2*no (mt t))%4) t ((j-2*no (mt t))/4)) (f-g)
  have z1 (t u) (h : u<no (mt t)) : z t u = m (oi t u) := if_pos h
  have z2 (t u) (h : u<no (mt t)) : z t (no (mt t)+u) = c (oi t u) := by simp [z,two_mul,h]
  have z3 (t u a) (h : a<4) : z t (2*no (mt t)+(4*u+a)) = FB k a (st k a t u) (f-g) := by
    simp only [z]; /-> ⊢ (if 2 * no (mt t) + (4 * u + a) < no (mt t) then m (oi t (2 * no (mt t) + (4 * u + a))) else if 2 * no (mt t) + (4 * u + a) < 2 * no (mt t) then c (oi t (2 * no (mt t) + (4 * u + a) - no (mt t))) else ((FB k ((2 * no (mt t) + (4 * u + a) - 2 * no (mt t)) % 4)) (st k ((2 * no (mt t) + (4 * u + a) - 2 * no (mt t)) % 4) t ((2 * no (mt t) + (4 * u + a) - 2 * no (mt t)) / 4))) (f - g)) = ((FB k a) (st k a t u)) (f - g) -/ rw [if_neg (by omega),if_neg (by omega),Nat.add_sub_cancel_left,show (4*u+a)%4=a by omega,show (4*u+a)/4=u by omega]
  clear_value z
  have P (t) (a : t<13) (u) (b : u<no (mt t)) : pp (oi t u) = po t u := by simp [pp,O t a u b]
  let Φ (t) := lc' (nz k (mt t)) (z t) (ph k t)
  let G (t) := lc' (nz k (mt t)) (z t) fun j => vec t (Gc (mt t) j)
  let E (a t) := lc' (nz k (mt t)) (z t) (er k a t)
  have sG : ∑ t ∈ range 13, G t = g := by
    rw [hg,lc',rei H]; refine sum_congr rfl fun t a => ?_; rw [mem_range] at a
    --> t : ℕ;  a : t < 13  ⊢ G t = ∑ u ∈ range (no (mt t)), c (oi t u) • pp (oi t u)
    refine (cut (n:=no (mt t)+no (mt t)) (by unfold nz; omega) (fun _ _ => rfl) fun j h => by simp [vec,lc',Gc,two_mul,h.not_gt]).trans ?_
    --> ⊢ ∑ i ∈ range (no (mt t) + no (mt t)), z t i • (fun j => vec t (Gc (mt t) j)) i = …
    rw [sum_range_add,sum_eq_zero fun j h => by simp [vec,lc',Gc,(mem_range.1 h).not_ge],zero_add]
    --> ⊢ ∑ x ∈ range (no (mt t)), z t (no (mt t) + x) • (fun j => vec t (Gc (mt t) j)) (no (mt t) + x) = …
    refine sum_congr rfl fun u b => ?_; rw [mem_range] at b
    --> u : ℕ;  b : u < no (mt t)
    --> ⊢ z t (no (mt t) + u) • (fun j => vec t (Gc (mt t) j)) (no (mt t) + u) = c (oi t u) • pp (oi t u)
    rw [z2 t u b,P t a u b,po]; congr 1; refine lc_c _ fun _ _ => ?_; /-> x✝ : x✝¹ < nb (mt t)  ⊢ Gc (mt t) (no (mt t) + u) x✝¹ = Co (mt t) u x✝¹ -/ simp [Gc,two_mul,b]
  obtain ⟨v,hv⟩ : ∃ v, v = f-g-∑ t ∈ range 13, Φ t := ⟨_,rfl⟩
  have oΦ {B G} (h : Mat B G) {t} (a : t<13) (d) : B (vec t d) v = B (vec t d) (f-g)-B (vec t d) (Φ t) := by
    rw [hv,map_sub,map_sum,sum_eq_single_of_mem t (mem_range.2 a) fun u b n => by simp [Φ,lcr,ph,h.o a (mem_range.1 b) n.symm]]
  have B := slr fun t (a : t<13) => block H hk a (z t) v (Φ t) (G t) (E · t) rfl rfl (fun _ => rfl) (fun u b => by
    --> t : ℕ;  a : t < 13;  u : ℕ;  b : u < no (mt t)
    --> ⊢ (FS (po t u)) v = z t u - z t (no (mt t) + u) - (FS (po t u)) (Φ t)
    have l := (O t a u b).1
    --> l : oi t u < M
    rw [po,oΦ (mS H) a,←po,z1 t u b,z2 t u b,map_sub,←P t a u b,hm _ l,hg,lcr _ M,scr fun j h => by rw [pp_on H l h]]; simp [l]) (fun e h u b => by rw [z3 t u e h]; /-> t : ℕ;  a : t < 13;  e : ℕ;  h : e < 4;  u : ℕ;  b : u < ng k (mt t)  ⊢ ((FB k e) (st k e t u)) v = ((FB k e) (st k e t u)) (f - g) - ((FB k e) (st k e t u)) (Φ t) -/ exact oΦ (mB H k e) a _)
  --> B : ∑ i ∈ range 13, (qf (2 * no (mt i)) (Qm k (mt i)) (z i) (z i) + ∑ a ∈ range 4, (2 * ((W2 (ce a)) (E a i)) (io v) + 1 / wh k a * ((W2 (ce a)) (E a i)) (E a i) + ∑ u ∈ range (ng k (mt i)), ((FB k a) (st k a i u)) v ^ 2)) ≤ ∑ i ∈ range 13, ((FH (Φ i)) (Φ i) + lam k * ((FA 0) (Φ i)) (Φ i) + 2 * (FH (G i)) (Φ i) + 2 * ((FH (Φ i)) v + lam k * ((FA 0) (Φ i)) v + (FH (G i)) v))
  have Q (s r x y) : qf M (Qg k s r) x y = ∑ t ∈ range 13, qf (no (mt t)) (fun u v => Qm k (mt t) (s*no (mt t)+u) (r*no (mt t)+v)) (fun u => x (oi t u)) fun u => y (oi t u) := by
    rw [qf,rei H]; refine scr fun t a => scr fun u b => ?_
    --> t : ℕ;  a : t < 13;  u : ℕ;  b : u < no (mt t)
    --> ⊢ ∑ j ∈ range M, x (oi t u) * Qg k s r (oi t u) j * y j = ∑ j ∈ range (no (mt t)), (fun u => x (oi t u)) u * … u j * (fun u => y (oi t u)) j
    rw [rei H,sum_eq_single_of_mem t (mem_range.2 a) fun s c n => sum_eq_zero fun v d => by simp [Qg,O t a u b,O s (mem_range.1 c) v (mem_range.1 d),n.symm]]
    --> ⊢ ∑ x_1 ∈ range (no (mt t)), x (oi t u) * Qg k s r (oi t u) (oi t x_1) * y (oi t x_1) = …
    exact scr fun v d => by simp [Qg,O t a u b,O t a v d]
  refine le_trans (b:=∑ t ∈ range 13, qf (2*no (mt t)) (Qm k (mt t)) (z t) (z t)) (le_of_eq ?_) ?_
  --> ⊢ … = ∑ t ∈ range 13, qf (2 * no (mt t)) (Qm k (mt t)) (z t) (z t)
  · simp only [Q,←sum_add_distrib]; refine scr fun t _ => ?_
    --> t : ℕ;  x✝ : t < 13  ⊢ (long)
    simp only [qf,two_mul,sum_range_add,←sum_add_distrib]; refine scr fun u a => scr fun v b => ?_
    --> hv : v✝ = f - g - ∑ t ∈ range 13, Φ t
    --> oΦ : ∀ {B : BF} {G : ℕ → ℕ → ℕ → ℝ}, Mat B G → ∀ {t : ℕ}, t < 13 → ∀ (d : ℕ → ℝ), (B (vec t d)) v✝ = …
    --> B : ∑ i ∈ range 13, (… + ∑ a ∈ range 4, (2 * ((W2 (ce a)) (E a i)) (io v✝) + … + ∑ u ∈ range (ng k (mt i)), ((FB k a) (st k a i u)) v✝ ^ 2)) ≤ ∑ i ∈ range 13, (… + 2 * ((FH (Φ i)) v✝ + lam k * ((FA 0) (Φ i)) v✝ + (FH (G i)) v✝))
    --> u : ℕ;  a : u < no (mt t);  v : ℕ;  b : v < no (mt t)  ⊢ (long)
    simp [z1,z2,a,b]; ring
  --> ⊢ ∑ t ∈ range 13, qf (2 * no (mt t)) (Qm k (mt t)) (z t) (z t) ≤ …
  obtain ⟨-,w1,w2,w3⟩ := F7 H k hk
  --> w1 : ∀ a < 4, 0 < wh k a;  w2 : lam k ≤ wh k 0
  --> w3 : ∑ a ∈ range 4, (th k a + 8 * wh k a) - 8 * lam k ≤ 1
  have C := slr (n:=4) (f:=fun a => Zn a*FV a v v-th k a*FD v v-wh k a*FA a v v) (g:=fun a => ∑ t ∈ range 13, (2*W2 (ce a) (E a t) (io v)+1/wh k a*W2 (ce a) (E a t) (E a t)+∑ u ∈ range (ng k (mt t)), FB k a (st k a t u) v^2)) fun a h => by
    --> a : ℕ;  h : a < 4
    --> ⊢ Zn a * ((FV a) v) v - th k a * (FD v) v - wh k a * ((FA a) v) v ≤ ∑ t ∈ range 13, (2 * ((W2 (ce a)) (E a t)) (io v) + 1 / wh k a * ((W2 (ce a)) (E a t)) (E a t) + ∑ u ∈ range (ng k (mt t)), ((FB k a) (st k a t u)) v ^ 2)
    simp only [sum_add_distrib,←mul_sum]
    --> ⊢ … ≤ 2 * ∑ i ∈ range 13, ((W2 (ce a)) (E a i)) (io v) + 1 / wh k a * ∑ i ∈ range 13, ((W2 (ce a)) (E a i)) (E a i) + ∑ x ∈ range 13, ∑ u ∈ range (ng k (mt x)), ((FB k a) (st k a x u)) v ^ 2
    rw [←osum (W2 (ce a)) (E a) (E a) fun t p u q n => by simp [E,lcl,lcr,er_o H p q n],←LinearMap.BilinForm.sum_left]
    --> ⊢ … ≤ 2 * ((W2 (ce a)) (∑ i ∈ range 13, E a i)) (io v) + 1 / wh k a * ((W2 (ce a)) (∑ t ∈ range 13, E a t)) (∑ t ∈ range 13, E a t) + …
    generalize ∑ t ∈ range 13, E a t=e
    --> e : ↥(DS Space)  ⊢ … ≤ 2 * ((W2 (ce a)) e) (io v) + 1 / wh k a * ((W2 (ce a)) e) e + …
    have w := w1 a h
    --> w : 0 < wh k a
    have : 0 ≤ 1/wh k a*W2 (ce a) e e+2*W2 (ce a) e (io v)+wh k a*FA a v v := (div_nonneg (W2_p (ce a) (e+wh k a•io v)) w.le).trans_eq (by
      --> ⊢ ((W2 (ce a)) (e + wh k a • io v)) (e + wh k a • io v) / wh k a = 1 / wh k a * ((W2 (ce a)) e) e + 2 * ((W2 (ce a)) e) (io v) + wh k a * ((FA a) v) v
      simp [FA,show W2 (ce a) (io v) e = W2 (ce a) e (io v) from wB_s _ _ _]; field_simp; /-> ⊢ ((W2 (ce a)) e) e + wh k a * ((W2 (ce a)) e) (io v) + wh k a * (((W2 (ce a)) e) (io v) + wh k a * ((W2 (ce a)) (io v)) (io v)) = ((W2 (ce a)) e) e + wh k a * ((W2 (ce a)) e) (io v) * 2 + wh k a ^ 2 * ((W2 (ce a)) (io v)) (io v) -/ ring)
    linarith [coer H hk h v,show FB k a v v = th k a*FD v v-Zn a*FV a v v by simp [FB]]
  --> C : ∑ i ∈ range 4, (Zn i * ((FV i) v) v - th k i * (FD v) v - wh k i * ((FA i) v) v) ≤ ∑ i ∈ range 4, ∑ t ∈ range 13, (2 * ((W2 (ce i)) (E i t)) (io v) + 1 / wh k i * ((W2 (ce i)) (E i t)) (E i t) + ∑ u ∈ range (ng k (mt t)), ((FB k i) (st k i t u)) v ^ 2)
  rw [sum_comm] at C; rw [sum_add_distrib] at B
  --> B : ∑ x ∈ range 13, qf (2 * no (mt x)) (Qm k (mt x)) (z x) (z x) + ∑ x ∈ range 13, ∑ a ∈ range 4, (2 * ((W2 (ce a)) (E a x)) (io v) + 1 / wh k a * ((W2 (ce a)) (E a x)) (E a x) + ∑ u ∈ range (ng k (mt x)), ((FB k a) (st k a x u)) v ^ 2) ≤ …
  --> C : … ≤ ∑ y ∈ range 13, ∑ x ∈ range 4, (2 * ((W2 (ce x)) (E x y)) (io v) + 1 / wh k x * ((W2 (ce x)) (E x y)) (E x y) + ∑ u ∈ range (ng k (mt y)), ((FB k x) (st k x y u)) v ^ 2)
  grw [←C] at B
  --> B : … + ∑ i ∈ range 4, (Zn i * ((FV i) v) v - th k i * (FD v) v - wh k i * ((FA i) v) v) ≤ …
  simp only [sum_add_distrib,←mul_sum] at B
  --> B : … ≤ ∑ x ∈ range 13, (FH (Φ x)) (Φ x) + lam k * ∑ i ∈ range 13, ((FA 0) (Φ i)) (Φ i) + 2 * ∑ i ∈ range 13, (FH (G i)) (Φ i) + 2 * (∑ x ∈ range 13, (FH (Φ x)) v + lam k * ∑ i ∈ range 13, ((FA 0) (Φ i)) v + ∑ x ∈ range 13, (FH (G x)) v)
  rw [←osum FH Φ Φ fun t a u b n => by simp [Φ,lcl,lcr,ph,(mH H).o a b n],←osum (FA 0) Φ Φ fun t a u b n => by simp [Φ,lcl,lcr,ph,(mA H).o a b n],←osum FH G Φ fun t a u b n => by simp [Φ,G,lcl,lcr,ph,(mH H).o a b n]] at B
  --> B : … ≤ (FH (∑ t ∈ range 13, Φ t)) (∑ t ∈ range 13, Φ t) + lam k * ((FA 0) (∑ t ∈ range 13, Φ t)) (∑ t ∈ range 13, Φ t) + 2 * (FH (∑ t ∈ range 13, G t)) (∑ t ∈ range 13, Φ t) + …
  simp only [←LinearMap.BilinForm.sum_left,sG] at B
  --> B : … ≤ … + 2 * (FH g) (∑ t ∈ range 13, Φ t) + 2 * ((FH (∑ t ∈ range 13, Φ t)) v + lam k * ((FA 0) (∑ t ∈ range 13, Φ t)) v + (FH g) v)
  generalize ∑ t ∈ range 13, Φ t=φ at B hv
  --> φ : ↥(NS Space)
  --> B : … ≤ (FH φ) φ + lam k * ((FA 0) φ) φ + 2 * (FH g) φ + 2 * ((FH φ) v + lam k * ((FA 0) φ) v + (FH g) v)
  --> hv : v = f - g - φ
  generalize ∑ t ∈ range 13, qf _ _ (z t) (z t)=q at B ⊢
  --> q : ℝ
  --> B : q + ∑ i ∈ range 4, (Zn i * ((FV i) v) v - th k i * (FD v) v - wh k i * ((FA i) v) v) ≤ (FH φ) φ + lam k * ((FA 0) φ) φ + 2 * (FH g) φ + 2 * ((FH φ) v + lam k * ((FA 0) φ) v + (FH g) v)
  --> ⊢ q ≤ (FH f) f + lam k * ((FA 0) (f - g)) (f - g) - (FH g) g
  rw [show f=v+φ+g by rw [hv]; abel,add_sub_cancel_right]
  --> ⊢ q ≤ (FH (v + φ + g)) (v + φ + g) + lam k * ((FA 0) (v + φ)) (v + φ) - (FH g) g
  have Hd (a) : FA a v v ≤ 8*FD v v := by simp [FA,FD,FS]; /-> ⊢ ((W2 (ce a)) (io v)) (io v) ≤ 8 * (2⁻¹ * (Kin v) v + 2.42 * (W0 (io v)) (io v)) -/ linarith [hardy (ce a) v,W0_p (io v)]
  have D0 : 0 ≤ FD v v := by linarith [Hd 0,show 0 ≤ FA 0 v v from W2_p _ (io v)]
  have e : FH v v = FD v v-∑ a ∈ range 4, Zn a*FV a v v := by simp [FH]
  have W (a) (h) := mul_le_mul_of_nonneg_left (Hd a) (w1 a h).le
  --> W : ∀ a < 4, wh k a * ((FA a) v) v ≤ wh k a * (8 * (FD v) v)
  simp only [sum_range_succ,sum_range_zero] at B e w3
  --> B : q + (0 + (Zn 0 * ((FV 0) v) v - th k 0 * (FD v) v - wh k 0 * ((FA 0) v) v) + (Zn 1 * ((FV 1) v) v - th k 1 * (FD v) v - wh k 1 * ((FA 1) v) v) + (Zn 2 * ((FV 2) v) v - th k 2 * (FD v) v - wh k 2 * ((FA 2) v) v) + (Zn 3 * ((FV 3) v) v - th k 3 * (FD v) v - wh k 3 * ((FA 3) v) v)) ≤ …
  --> e : (FH v) v = (FD v) v - (0 + Zn 0 * ((FV 0) v) v + Zn 1 * ((FV 1) v) v + Zn 2 * ((FV 2) v) v + Zn 3 * ((FV 3) v) v)
  --> w3 : 0 + (th k 0 + 8 * wh k 0) + (th k 1 + 8 * wh k 1) + (th k 2 + 8 * wh k 2) + (th k 3 + 8 * wh k 3) - 8 * lam k ≤ 1
  simp only [map_add,LinearMap.add_apply,FH_s v φ,FH_s v g,FH_s φ g,FA_s 0 v φ]
  --> ⊢ q ≤ (FH v) v + (FH φ) v + (FH g) v + ((FH φ) v + (FH φ) φ + (FH g) φ) + ((FH g) v + (FH g) φ + (FH g) g) + lam k * (((FA 0) v) v + ((FA 0) φ) v + (((FA 0) φ) v + ((FA 0) φ) φ)) - (FH g) g
  linarith [W 1 (by simp),W 2 (by simp),W 3 (by simp),mul_le_mul_of_nonneg_left (Hd 0) (sub_nonneg.2 w2),mul_le_mul_of_nonneg_left w3 D0]
end
section
open Numerics
local notation "mt" => Numerics.mt
def tn : NS Space →ₗ[ℝ] NS Space →ₗ[ℝ] DS (Space×Space) := LinearMap.mk₂ ℝ (fun f g => ⟨fun x => f.1 x.1*g.1 x.2,(nn f).2.1.pr (nn g).2.1⟩)
  (by intros; ext; simp; ring) (by intros; ext; simp; ring) (by intros; ext; simp; ring) (by intros; ext; simp; /-> c✝ : ℝ;  m✝ n✝ : ↥(NS Space);  x✝ : Space × Space  ⊢ ↑m✝ x✝.1 * (c✝ * ↑n✝ x✝.2) = c✝ * (↑m✝ x✝.1 * ↑n✝ x✝.2) -/ ring)
@[simp] lemma tn_v (f g x) : (tn f g).1 x = f.1 x.1*g.1 x.2 := rfl
def CE (k : ℕ) (a b c d : NS Space) := wB (wtK k) (tn a c) (tn b d)
lemma CE1 (k a b c d) : CE k a b c d = CE k b a c d := by simp only [CE,wB_eq,tn_v]; congr 1; ext; /-> x✝ : Space × Space  ⊢ KW k x✝ * (↑a x✝.1 * ↑c x✝.2 * (↑b x✝.1 * ↑d x✝.2)) = KW k x✝ * (↑b x✝.1 * ↑c x✝.2 * (↑a x✝.1 * ↑d x✝.2)) -/ ring
lemma CE2 (k a b c d) : CE k a b c d = CE k a b d c := by simp only [CE,wB_eq,tn_v]; congr 1; ext; /-> x✝ : Space × Space  ⊢ KW k x✝ * (↑a x✝.1 * ↑c x✝.2 * (↑b x✝.1 * ↑d x✝.2)) = KW k x✝ * (↑a x✝.1 * ↑d x✝.2 * (↑b x✝.1 * ↑c x✝.2)) -/ ring
lemma CE3 (k a b c d) : CE k a b c d = CE k c d a b := by
  simp only [CE,wB_eq,tn_v,Measure.volume_eq_prod]; rw [←integral_prod_swap]; congr 1; ext x; simp only [KW,Prod.swap,norm_sub_rev x.2]; /-> x : Space × Space  ⊢ ((‖x.1 - x.2‖ ^ 2)⁻¹ * ‖x.1 - x.2‖ ^ if k = 0 then 1 else 3) * (↑a x.2 * ↑c x.1 * (↑b x.2 * ↑d x.1)) = ((‖x.1 - x.2‖ ^ 2)⁻¹ * ‖x.1 - x.2‖ ^ if k = 0 then 1 else 3) * (↑c x.1 * ↑a x.2 * (↑d x.1 * ↑b x.2)) -/ ring
def bx (x : ℕ) := bs (x/128) (x%128)
def ox (x : ℕ) := po (x/128) (x%128)
def Pv (x : ℕ) := x/128<13 ∧ x%128<npr (mt (x/128))
lemma me0 (k a b c d) : m0 k a b c d = f0 k a b c d := by simp +contextual only [m0,t0,ite_self]
lemma me1 (k a b c d) : m1 k a b c d = f1 k a b c d := by simp +contextual only [m1,t1,ite_self]
lemma me2 (k a b c d) : m2 k a b c d = f2 k a b c d := by simp +contextual only [m2,t2,ite_self]
lemma me3 (k a b c d) : m3 k a b c d = f3 k a b c d := by simp +contextual only [m3,t3,ite_self]
lemma me4 (k a b c d) : m4 k a b c d = f4 k a b c d := by simp +contextual only [m4,t4,ite_self]
lemma dm {i} (h : i<128) (t) : (t*128+i)/128=t ∧ (t*128+i)%128=i := by omega
variable (H : Facts)
include H
lemma f0_eq {a b c d} (ha : Pv a) (hb : Pv b) (hc : Pv c) (hd : Pv d) (k) : f0 k a b c d = CE k (bx a) (bx b) (bx c) (bx d) := by
  have l {x} (h : Pv x) := h.2.trans_le (F2 H _ (m7 h.1)).1
  --> l : ∀ {x : ℕ}, Pv x → x % 128 < nb (mt (x / 128))
  have p {x} (h : Pv x) : 0<xa x := ap H h.1 (l h)
  have v {x} (h : Pv x) := bs_v H h.1 (l h)
  --> v : ∀ {x : ℕ}, Pv x → ∀ (x_1 : Space), ↑(bs (x / 128) (x % 128)) x_1 = nr (mt (x / 128)) (x % 128) * ((ev x_1) (YP (x / 128)) * ga (al (mt (x / 128)) (x % 128)) (zc (mt (x / 128)) (x % 128)) x_1)
  refine Eq.trans ?_ ((congrArg (xn a*xn b*xn c*xn d*·) (int2 (p ha) (p hb) (p hc) (p hd) k (a/128) (b/128) (c/128) (d/128) (xz a) (xz b) (xz c) (xz d))).symm.trans ?_)
  --> ⊢ f0 k a b c d = xn a * xn b * xn c * xn d * (Kp (xa a) (xz a) (xa b) (xz b) * Kp (xa c) (xz c) (xa d) (xz d) * Ec k (a / 128) (b / 128) (c / 128) (d / 128) (xa a + xa b) (xa c + xa d) ((xa a * xz a + xa b * xz b) / (xa a + xa b) - (xa c * xz c + xa d * xz d) / (xa c + xa d)))
  · simp only [f0,pK,pP]; /-> ⊢ xn a * xn b * Kp (xa a) (xz a) (xa b) (xz b) * (xn c * xn d * Kp (xa c) (xz c) (xa d) (xz d)) * … = xn a * xn b * xn c * xn d * (Kp (xa a) (xz a) (xa b) (xz b) * Kp (xa c) (xz c) (xa d) (xz d) * Ec k (a / 128) (b / 128) (c / 128) (d / 128) (xa a + xa b) (xa c + xa d) ((xa a * xz a + xa b * xz b) / (xa a + xa b) - (xa c * xz c + xa d * xz d) / (xa c + xa d))) -/ ring
  --> ⊢ xn a * xn b * xn c * xn d * ∫ (x : Space × Space), KW k x * ((ev x.1) (YP (a / 128)) * ga (xa a) (xz a) x.1 * ((ev x.1) (YP (b / 128)) * ga (xa b) (xz b) x.1) * ((ev x.2) (YP (c / 128)) * ga (xa c) (xz c) x.2 * ((ev x.2) (YP (d / 128)) * ga (xa d) (xz d) x.2))) = CE k (bx a) (bx b) (bx c) (bx d)
  · simp only [←integral_const_mul,CE,wB_eq,tn_v,bx,v ha,v hb,v hc,v hd,xn,xa,xz]; congr 1; ext; /-> x✝ : Space × Space  ⊢ (long) -/ ring
lemma l128 {t i} (h : t<13) (l : i<npr (mt t)) : i<128 := l.trans_le ((F10 H).2 _ (m7 h)).1
lemma pv {t i} (h : t<13) (l : i<npr (mt t)) : Pv (t*128+i) := by simp only [Pv,dm (l128 H h l)]; /-> ⊢ t < 13 ∧ i < npr (mt t) -/ exact ⟨h,l⟩
lemma po_e {t} (h : t<13) (u) : po t u = lc' (npr (mt t)) (Co (mt t) u) fun i => bx (t*128+i) :=
  cut (F2 H _ (m7 h)).1 (fun i l => by simp only [bx,dm (l128 H h l)]) fun i l => by simp [Co,l.not_gt]
lemma CEa {t} (h : t<13) (u k b c d) : CE k (po t u) b c d = ∑ i ∈ range (npr (mt t)), Co (mt t) u i*CE k (bx (t*128+i)) b c d := by simp [po_e H h,CE,lc']
lemma CEb {t} (h : t<13) (u k a c d) : CE k a (po t u) c d = ∑ i ∈ range (npr (mt t)), Co (mt t) u i*CE k a (bx (t*128+i)) c d := by simp [po_e H h,CE,lc']
lemma CEc {t} (h : t<13) (u k a b d) : CE k a b (po t u) d = ∑ i ∈ range (npr (mt t)), Co (mt t) u i*CE k a b (bx (t*128+i)) d := by simp [po_e H h,CE,lc']
lemma CEd {t} (h : t<13) (u k a b c) : CE k a b c (po t u) = ∑ i ∈ range (npr (mt t)), Co (mt t) u i*CE k a b c (bx (t*128+i)) := by simp [po_e H h,CE,lc']
lemma h4_eq {a b c d} (ha : a/128<13) (hb : b/128<13) (hc : c/128<13) (hd : d/128<13) (k) : h4 k a b c d = CE k (ox a) (ox b) (ox c) (ox d) := by
  have e0 {a b c d} (ha : Pv a) (hb : Pv b) (hc : Pv c) (hd : Pv d) : g0 k a b c d = CE k (bx a) (bx b) (bx c) (bx d) := by
    rw [g0,me0,me0,f0_eq H ha hb hc hd,f0_eq H hc hd ha hb,CE3,ite_self]
  have e2 {a b c d} (ha : Pv a) (hb : Pv b) (hc : c/128<13) (hd : d/128<13) : m2 k a b c d = CE k (bx a) (bx b) (ox c) (ox d) := by
    rw [me2,ox,ox,CEc H hc]; refine scr fun i p => ?_; rw [me1,CEd H hd]; congr 1; refine scr fun j q => ?_
    --> i : ℕ;  p : i < npr (mt (c / 128));  j : ℕ;  q : j < npr (mt (d / 128))
    --> ⊢ Co (mt (d / 128)) (d % 128) j * g0 k a b (max (c / 128 * 128 + i) (d / 128 * 128 + j)) (min (c / 128 * 128 + i) (d / 128 * 128 + j)) = Co (mt (d / 128)) (d % 128) j * CE k (bx a) (bx b) (bx (c / 128 * 128 + i)) (bx (d / 128 * 128 + j))
    congr 1; rw [max_def,min_def]; split_ifs
    --> h✝ : c / 128 * 128 + i ≤ d / 128 * 128 + j  ⊢ g0 k a b (d / 128 * 128 + j) (c / 128 * 128 + i) = …
    · rw [e0 ha hb (pv H hd q) (pv H hc p),CE2]
    --> h✝ : ¬c / 128 * 128 + i ≤ d / 128 * 128 + j  ⊢ g0 k a b (c / 128 * 128 + i) (d / 128 * 128 + j) = …
    · rw [e0 ha hb (pv H hc p) (pv H hd q)]
  have e4 {a b c d} (ha : a/128<13) (hb : b/128<13) (hc : c/128<13) (hd : d/128<13) : m4 k a b c d = CE k (ox a) (ox b) (ox c) (ox d) := by
    rw [me4,ox.eq_1 a,ox.eq_1 b,CEa H ha]; refine scr fun i p => ?_; rw [me3,CEb H hb]; congr 1; refine scr fun j q => ?_
    --> i : ℕ;  p : i < npr (mt (a / 128));  j : ℕ;  q : j < npr (mt (b / 128))
    --> ⊢ Co (mt (b / 128)) (b % 128) j * m2 k (max (a / 128 * 128 + i) (b / 128 * 128 + j)) (min (a / 128 * 128 + i) (b / 128 * 128 + j)) c d = Co (mt (b / 128)) (b % 128) j * CE k (bx (a / 128 * 128 + i)) (bx (b / 128 * 128 + j)) (ox c) (ox d)
    congr 1; rw [max_def,min_def]; split_ifs
    --> h✝ : a / 128 * 128 + i ≤ b / 128 * 128 + j  ⊢ m2 k (b / 128 * 128 + j) (a / 128 * 128 + i) c d = …
    · rw [e2 (pv H hb q) (pv H ha p) hc hd,CE1]
    --> h✝ : ¬a / 128 * 128 + i ≤ b / 128 * 128 + j  ⊢ m2 k (a / 128 * 128 + i) (b / 128 * 128 + j) c d = …
    · rw [e2 (pv H ha p) (pv H hb q) hc hd]
  have e5 {a b c d} (ha : a/128<13) (hb : b/128<13) (hc : c/128<13) (hd : d/128<13) : g4 k a b c d = CE k (ox a) (ox b) (ox c) (ox d) := by
    rw [g4,e4 ha hb hc hd,e4 hc hd ha hb,CE3,ite_self]
  simp only [h4,max_def,min_def]; split_ifs
  --> h✝¹ : a ≤ b;  h✝ : c ≤ d  ⊢ g4 k b a d c = CE k (ox a) (ox b) (ox c) (ox d)
  · rw [e5 hb ha hd hc,CE1,CE2]
  --> h✝¹ : a ≤ b;  h✝ : ¬c ≤ d  ⊢ g4 k b a c d = CE k (ox a) (ox b) (ox c) (ox d)
  · rw [e5 hb ha hc hd,CE1]
  --> h✝¹ : ¬a ≤ b;  h✝ : c ≤ d  ⊢ g4 k a b d c = CE k (ox a) (ox b) (ox c) (ox d)
  · rw [e5 ha hb hd hc,CE2]
  --> h✝¹ : ¬a ≤ b;  h✝ : ¬c ≤ d  ⊢ g4 k a b c d = CE k (ox a) (ox b) (ox c) (ox d)
  · rw [e5 ha hb hc hd]
lemma CE_t {t u v w t' u' v' w'} (ht : t<13) (hu : u<13) (hv : v<13) (hw : w<13) (e1 : mt t'=mt t) (e2 : mt u'=mt u) (e3 : mt v'=mt v) (e4 : mt w'=mt w) (s : ℝ)
    (h : ∀ I < mt t+mt u+1, ∀ J < mt v+mt w+1, ag t u v w I J = s*ag t' u' v' w' I J) (k a b c d) : CE k (po t a) (po u b) (po v c) (po w d) = s*CE k (po t' a) (po u' b) (po v' c) (po w' d) := by
  obtain ⟨kt,ku,kv,kw⟩ : t'<13 ∧ u'<13 ∧ v'<13 ∧ w'<13 := by unfold Numerics.mt at e1 e2 e3 e4; /-> e1 : (t' + 1) / 2 = (t + 1) / 2;  e2 : (u' + 1) / 2 = (u + 1) / 2;  e3 : (v' + 1) / 2 = (v + 1) / 2;  e4 : (w' + 1) / 2 = (w + 1) / 2 -/ omega
  have E (p q P) : Ec k t u v w p q P = s*Ec k t' u' v' w' p q P := by
    simp only [Ec_eq,e1,e2,e3,e4,R2,sum_product,mul_sum]; /-> ⊢ ∑ x ∈ range (mt t + mt u + 1), ∑ x_1 ∈ range (mt v + mt w + 1), ag t u v w x x_1 * TE k (mt t + mt u + (mt v + mt w)) p q P x x_1 = ∑ x ∈ range (mt t + mt u + 1), ∑ i ∈ range (mt v + mt w + 1), s * (ag t' u' v' w' x i * TE k (mt t + mt u + (mt v + mt w)) p q P x i) -/ exact scr fun I a => scr fun J b => by rw [h I a J b,mul_assoc]
  rw [CEa H ht,CEa H kt,e1,mul_sum]; refine scr fun i hi => ?_; rw [mul_left_comm]; congr 1
  --> i : ℕ;  hi : i < npr (mt t)
  --> ⊢ CE k (bx (t * 128 + i)) (po u b) (po v c) (po w d) = s * CE k (bx (t' * 128 + i)) (po u' b) (po v' c) (po w' d)
  rw [CEb H hu,CEb H ku,e2,mul_sum]; refine scr fun j hj => ?_; rw [mul_left_comm]; congr 1
  --> j : ℕ;  hj : j < npr (mt u)
  --> ⊢ CE k (bx (t * 128 + i)) (bx (u * 128 + j)) (po v c) (po w d) = s * CE k (bx (t' * 128 + i)) (bx (u' * 128 + j)) (po v' c) (po w' d)
  rw [CEc H hv,CEc H kv,e3,mul_sum]; refine scr fun l hl => ?_; rw [mul_left_comm]; congr 1
  --> l : ℕ;  hl : l < npr (mt v)
  --> ⊢ CE k (bx (t * 128 + i)) (bx (u * 128 + j)) (bx (v * 128 + l)) (po w d) = s * CE k (bx (t' * 128 + i)) (bx (u' * 128 + j)) (bx (v' * 128 + l)) (po w' d)
  rw [CEd H hw,CEd H kw,e4,mul_sum]; refine scr fun m hm => ?_; rw [mul_left_comm]; congr 1
  --> m : ℕ;  hm : m < npr (mt w)
  --> ⊢ CE k (bx (t * 128 + i)) (bx (u * 128 + j)) (bx (v * 128 + l)) (bx (w * 128 + m)) = s * CE k (bx (t' * 128 + i)) (bx (u' * 128 + j)) (bx (v' * 128 + l)) (bx (w' * 128 + m))
  rw [←f0_eq H (pv H ht hi) (pv H hu hj) (pv H hv hl) (pv H hw hm),←f0_eq H (pv H kt (e1 ▸ hi)) (pv H ku (e2 ▸ hj)) (pv H kv (e3 ▸ hl)) (pv H kw (e4 ▸ hm))]
  --> ⊢ f0 k (t * 128 + i) (u * 128 + j) (v * 128 + l) (w * 128 + m) = s * f0 k (t' * 128 + i) (u' * 128 + j) (v' * 128 + l) (w' * 128 + m)
  simp only [f0,pK,pP,xa,xz,xn,dm (l128 H ht hi),dm (l128 H hu hj),dm (l128 H hv hl),dm (l128 H hw hm),e1,e2,e3,e4,E]; ring
lemma ER_eq {a b c d} (ha : a<M) (hb : b<M) (hc : c<M) (hd : d<M) (k) : ER k a c b d = CE k (pp a) (pp b) (pp c) (pp d) := by
  have T {a} (h : a<M) := (F4 H a h).1
  --> T : ∀ {a : ℕ}, a < M → ty a < 13
  have N := (F10 H).1
  --> N : ∀ a < M, ty a < 9
  have L {a} (h : a<M) := dm ((F4 H a h).2.1.trans_le ((F10 H).2 _ (m7 (T h))).2)
  --> L : ∀ {a : ℕ}, a < M → ∀ (t : ℕ), (t * 128 + lc a) / 128 = t ∧ (t * 128 + lc a) % 128 = lc a
  rw [ER,h5]; unfold pp; split_ifs with z
  --> z : az (ty a) (ty b) (ty c) (ty d) = 0
  --> ⊢ 0 = CE k (po (ty a) (lc a)) (po (ty b) (lc b)) (po (ty c) (lc c)) (po (ty d) (lc d))
  · rw [CE_t H (T ha) (T hb) (T hc) (T hd) rfl rfl rfl rfl 0,zero_mul]
    --> ⊢ ∀ I < mt (ty a) + mt (ty b) + 1, ∀ J < mt (ty c) + mt (ty d) + 1, ag (ty a) (ty b) (ty c) (ty d) I J = 0 * ag (ty a) (ty b) (ty c) (ty d) I J
    simp only [az,ite_eq_left_iff,one_ne_zero,imp_false,not_not] at z
    --> z : ∑ I ∈ range (mt (ty a) + mt (ty b) + 1), ∑ J ∈ range (mt (ty c) + mt (ty d) + 1), |ag (ty a) (ty b) (ty c) (ty d) I J| = 0
    intro I p J q
    --> I : ℕ;  p : I < mt (ty a) + mt (ty b) + 1;  J : ℕ;  q : J < mt (ty c) + mt (ty d) + 1
    simpa using (sum_eq_zero_iff_of_nonneg (by intros; positivity)).1 ((sum_eq_zero_iff_of_nonneg (by intros; positivity)).1 z I (mem_range.2 p)) J (mem_range.2 q)
  --> z : ¬az (ty a) (ty b) (ty c) (ty d) = 0
  --> ⊢ ts (ty a) (ty b) (ty c) (ty d) * h4 k (tm (ty a) (ty b) (ty c) (ty d) 0 * 128 + lc a) (tm (ty a) (ty b) (ty c) (ty d) 1 * 128 + lc b) (tm (ty a) (ty b) (ty c) (ty d) 2 * 128 + lc c) (tm (ty a) (ty b) (ty c) (ty d) 3 * 128 + lc d) = CE k (po (ty a) (lc a)) (po (ty b) (lc b)) (po (ty c) (lc c)) (po (ty d) (lc d))
  obtain ⟨e1,e2,e3,e4,h⟩ := (F11 H _ (N a ha) _ (N b hb) _ (N c hc) _ (N d hd)).resolve_left z
  --> e1 : mt (tm (ty a) (ty b) (ty c) (ty d) 0) = mt (ty a)
  --> e2 : mt (tm (ty a) (ty b) (ty c) (ty d) 1) = mt (ty b)
  --> e3 : mt (tm (ty a) (ty b) (ty c) (ty d) 2) = mt (ty c)
  --> e4 : mt (tm (ty a) (ty b) (ty c) (ty d) 3) = mt (ty d)
  --> h : ∀ I < mt (ty a) + mt (ty b) + 1, ∀ J < mt (ty c) + mt (ty d) + 1, ag (ty a) (ty b) (ty c) (ty d) I J = ts (ty a) (ty b) (ty c) (ty d) * ag (tm (ty a) (ty b) (ty c) (ty d) 0) (tm (ty a) (ty b) (ty c) (ty d) 1) (tm (ty a) (ty b) (ty c) (ty d) 2) (tm (ty a) (ty b) (ty c) (ty d) 3) I J
  have U {a t} (h : a<M) (e : mt t=mt (ty a)) : (t*128+lc a)/128<13 := by rw [(L h t).1]; have := T h; unfold Numerics.mt at e; /-> e : (t + 1) / 2 = (ty a + 1) / 2;  this : ty a < 13  ⊢ t < 13 -/ omega
  rw [CE_t H (T ha) (T hb) (T hc) (T hd) e1 e2 e3 e4 _ h,h4_eq H (U ha e1) (U hb e2) (U hc e3) (U hd e4)]
  --> ⊢ ts (ty a) (ty b) (ty c) (ty d) * CE k (ox …) (ox …) (ox …) (ox …) = ts (ty a) (ty b) (ty c) (ty d) * CE k (po (tm (ty a) (ty b) (ty c) (ty d) 0) (lc a)) (po (tm (ty a) (ty b) (ty c) (ty d) 1) (lc b)) (po (tm (ty a) (ty b) (ty c) (ty d) 2) (lc c)) (po (tm (ty a) (ty b) (ty c) (ty d) 3) (lc d))
  simp only [ox,L ha,L hb,L hc,L hd]
end
section
open Numerics
abbrev T2 := ℕ → ℕ → ℝ
abbrev T4 := ℕ → ℕ → ℕ → ℕ → ℝ
macro "Σ[" n:term "]" xs:ident+ ", " b:term:67 : term => xs.foldrM (fun x b => `(∑ $x:ident ∈ Finset.range $n, $b)) b
def s4 (n : ℕ) (f : T4) := Σ[n] a b c d, f a b c d
def ip (n : ℕ) (u v : T4) := s4 n fun a b c d => u a b c d*v a b c d
def q2 (n : ℕ) (K : T4) (x y : T2) := s4 n fun a b e f => x a b*K a b e f*y e f
lemma s12 (n) (f : T4) : s4 n f = s4 n fun a b c d => f b a c d := sum_comm
lemma s23 (n) (f : T4) : s4 n f = s4 n fun a b c d => f a c b d := scr fun _ _ => sum_comm
lemma s34 (n) (f : T4) : s4 n f = s4 n fun a b c d => f a b d c := scr fun _ _ => scr fun _ _ => sum_comm
lemma sfl (n) (f : T4) : s4 n f = s4 n fun a b c d => f c d a b := by rw [s23,s12,s34,s23]
lemma sro (n) (f : T4) : s4 n f = Σ[n] b c d a, f a b c d := by rw [s12,s23,s34]; /-> ⊢ (s4 n fun a b c d => f d a b c) = ∑ b ∈ range n, ∑ c ∈ range n, ∑ d ∈ range n, ∑ a ∈ range n, f a b c d -/ rfl
lemma s4c {n} {f g : T4} (h : ∀ a<n, ∀ b<n, ∀ c<n, ∀ d<n, f a b c d = g a b c d) : s4 n f = s4 n g := scr fun a p => scr fun b q => scr fun c r => scr (h a p b q c r)
lemma s4m (n) (f : T4) (k : ℝ) : k*s4 n f = s4 n fun a b c d => k*f a b c d := by simp only [s4,mul_sum]
lemma s4a (n) (f g : T4) : s4 n f+s4 n g = s4 n fun a b c d => f a b c d+g a b c d := by simp only [s4,sum_add_distrib]
lemma s4s (n) (f g : T4) : s4 n f-s4 n g = s4 n fun a b c d => f a b c d-g a b c d := by simp only [s4,sum_sub_distrib]
macro "s4e" : tactic => `(tactic| ((try simp only [ip,q2,s4m,s4a,s4s]); apply s4c; intros))
def oo (k n : ℕ) (v : T4) := Σ[n] b c d, qf S (h0 k) (v · b c d) (v · b c d)
def oq (k n : ℕ) (v : T4) := Σ[n] c d, q2 S (ke k) (v · · c d) (v · · c d)
def KS (k n : ℕ) (v : T4) := oo k n v+oo k n (fun a b c d => v b a c d)+oo k n (fun a b c d => v c d a b)+oo k n (fun a b c d => v c d b a)+
  oq k n v+oq k n (fun a b c d => v c d a b)+oq k n (fun a b c d => v a c b d)+oq k n (fun a b c d => v a c d b)+oq k n (fun a b c d => v c a b d)+oq k n (fun a b c d => v c a d b)+om k*ip n v v
structure Sy (n : ℕ) (s : ℝ) (v : T4) : Prop where
  p : ∀ a b c d, a<n → b<n → v b a c d = -v a b c d
  q : ∀ a b c d, c<n → d<n → v a b d c = -v a b c d
  f : ∀ a b c d, a<n → b<n → c<n → d<n → v c d a b = s*v a b c d
lemma trs (n) : tr (n+1) = tr n+n := Nat.triangle_succ n
lemma sq2 (n) (f : T2) : (Σ[n] a b, f a b) = Σ[n] a, ((Σ[a] b, (f a b+f b a))+f a a) := by
  induction n with
  --> ⊢ ∑ a ∈ range 0, ∑ b ∈ range 0, f a b = ∑ a ∈ range 0, (∑ b ∈ range a, (f a b + f b a) + f a a)
  | zero => simp
  --> i : ∑ a ∈ range n, ∑ b ∈ range n, f a b = ∑ a ∈ range n, (∑ b ∈ range a, (f a b + f b a) + f a a)
  --> ⊢ ∑ a ∈ range (n + 1), ∑ b ∈ range (n + 1), f a b = ∑ a ∈ range (n + 1), …
  | succ n i => simp only [sum_range_succ,sum_add_distrib] at *; /-> i : ∑ a ∈ range n, ∑ b ∈ range n, f a b = ∑ x ∈ range n, ∑ x_1 ∈ range x, f x x_1 + ∑ x ∈ range n, ∑ x_1 ∈ range x, f x_1 x + ∑ x ∈ range n, f x x  ⊢ ∑ x ∈ range n, ∑ b ∈ range n, f x b + ∑ b ∈ range n, f n b + (∑ x ∈ range n, f x n + f n n) = ∑ x ∈ range n, ∑ x_1 ∈ range x, f x x_1 + ∑ b ∈ range n, f n b + (∑ x ∈ range n, ∑ x_1 ∈ range x, f x_1 x + ∑ x ∈ range n, f x n) + (∑ x ∈ range n, f x x + f n n) -/ linarith
lemma dms (n m) (f : T2) : (Σ[n*m] i, f (i/m) (i%m)) = Σ[n] a, Σ[m] b, f a b := by
  induction n with
  | zero => simp
  | succ n i =>
    rw [add_one_mul,sum_range_add,i,sum_range_succ]; congr 1; refine scr fun b h => ?_
    simp [mul_comm n,Nat.mul_add_div (by omega : 0 < m),Nat.div_eq_of_lt h,Nat.mod_eq_of_lt h]
def LL (F : T4) (P Q : ℕ) := F (hi P) (lo P) (hi Q) (lo Q)-F (lo P) (hi P) (hi Q) (lo Q)-(F (hi P) (lo P) (lo Q) (hi Q)-F (lo P) (hi P) (lo Q) (hi Q))
def ww (v : T4) (P Q : ℕ) := (if P=Q then 1/2 else 1)*v (hi P) (lo P) (hi Q) (lo Q)
lemma sg2 (k) : sg k*sg k = 1 := by unfold sg; /-> ⊢ ((if k = 2 then -1 else 1) * if k = 2 then -1 else 1) = 1 -/ split_ifs <;> simp
macro "kk" : tactic => `(tactic| simp +contextual only [K1,K2,K3,K4,mul_add,add_mul,mul_ite,ite_mul,mul_zero,zero_mul,sum_add_distrib,sum_ite_irrel,sum_const_zero,sum_ite_eq,if_true,mul_sum])
lemma kn2 (k) (A B : Finset ℕ) (x : T2) : ∑ a ∈ A, ∑ b ∈ B, ∑ e ∈ A, ∑ f ∈ B, x a b*K2 k a b e f*x e f =
    ∑ b ∈ B, ∑ a ∈ A, ∑ e ∈ A, x a b*h0 k a e*x e b+∑ a ∈ A, ∑ b ∈ B, ∑ f ∈ B, x a b*h0 k b f*x a f+∑ a ∈ A, ∑ b ∈ B, ∑ e ∈ A, ∑ f ∈ B, x a b*ke k a b e f*x e f+om k*∑ a ∈ A, ∑ b ∈ B, x a b*x a b := by
  kk; simp only [sum_comm (s:=B) (t:=A),mul_comm _ (om k),mul_assoc]; ring
lemma kn3 (k) (A B C : Finset ℕ) (x : ℕ → T2) : ∑ a ∈ A, ∑ b ∈ B, ∑ c ∈ C, x a b c*∑ e ∈ A, ∑ f ∈ B, ∑ g ∈ C, x e f g*K3 k a b c e f g =
    ∑ b ∈ B, ∑ c ∈ C, ∑ a ∈ A, ∑ e ∈ A, x a b c*h0 k a e*x e b c+∑ a ∈ A, ∑ c ∈ C, ∑ b ∈ B, ∑ f ∈ B, x a b c*h0 k b f*x a f c+∑ a ∈ A, ∑ b ∈ B, ∑ c ∈ C, ∑ g ∈ C, x a b c*h0 k c g*x a b g+
    ∑ c ∈ C, ∑ a ∈ A, ∑ b ∈ B, ∑ e ∈ A, ∑ f ∈ B, x a b c*ke k a b e f*x e f c+∑ b ∈ B, ∑ a ∈ A, ∑ c ∈ C, ∑ e ∈ A, ∑ g ∈ C, x a b c*ke k a c e g*x e b g+∑ a ∈ A, ∑ b ∈ B, ∑ c ∈ C, ∑ f ∈ B, ∑ g ∈ C, x a b c*ke k b c f g*x a f g+om k*∑ a ∈ A, ∑ b ∈ B, ∑ c ∈ C, x a b c*x a b c := by
  kk; simp only [sum_comm (s:=B) (t:=A),sum_comm (s:=C) (t:=A),sum_comm (s:=C) (t:=B)]; simp only [mul_comm,mul_left_comm,mul_assoc]; ring
lemma kn4 (k) (A B C D : Finset ℕ) (x : T4) : ∑ a ∈ A, ∑ b ∈ B, ∑ c ∈ C, ∑ d ∈ D, x a b c d*∑ e ∈ A, ∑ f ∈ B, ∑ g ∈ C, ∑ h ∈ D, x e f g h*K4 k a b c d e f g h =
    4*∑ b ∈ B, ∑ c ∈ C, ∑ d ∈ D, ∑ a ∈ A, ∑ e ∈ A, x a b c d*h0 k a e*x e b c d+2*∑ c ∈ C, ∑ d ∈ D, ∑ a ∈ A, ∑ b ∈ B, ∑ e ∈ A, ∑ f ∈ B, x a b c d*ke k a b e f*x e f c d+
    4*∑ b ∈ B, ∑ d ∈ D, ∑ a ∈ A, ∑ c ∈ C, ∑ e ∈ A, ∑ g ∈ C, x a b c d*ke k a c e g*x e b g d+om k*∑ a ∈ A, ∑ b ∈ B, ∑ c ∈ C, ∑ d ∈ D, x a b c d*x a b c d := by
  kk; simp only [sum_comm (s:=B) (t:=A),sum_comm (s:=C) (t:=A),sum_comm (s:=C) (t:=B),sum_comm (s:=D) (t:=A),sum_comm (s:=D) (t:=B),sum_comm (s:=D) (t:=C)]; simp only [mul_comm,mul_left_comm,mul_assoc]; ring
lemma r3s (n) (f : ℕ → T2) : (Σ[n] a b c, f a b c) = Σ[n] b c a, f a b c := sum_comm.trans (scr fun _ _ => sum_comm)
lemma gt0 (s) {a b c d} (h : ¬(a<M ∧ b<M ∧ c<M ∧ d<M)) : gt s a b c d = 0 := by
  rw [gt,ln]; split_ifs with k; swap; /-> k : ¬(b < M ∧ c < M ∧ d < M)  ⊢ (∑ x ∈ range 0, if ix s b c d x = a then vl s b c d x else 0) = 0 -/ simp
  --> k : b < M ∧ c < M ∧ d < M
  --> ⊢ (∑ x ∈ range (fl (fi s b c d)), if ix s b c d x = a then vl s b c d x else 0) = 0
  exact sum_eq_zero fun i _ => if_neg fun e : ix s b c d i=a => h ⟨by rw [←e]; exact Nat.mod_lt _ (by omega),k⟩
variable (H : Facts)
include H
lemma tri {n} (h : n ≤ M) (f : T2) : (Σ[tr n] i, f (hi i) (lo i)) = Σ[n] a, Σ[a] b, f a b := by
  induction n with
  --> h : 0 ≤ M  ⊢ ∑ i ∈ range (tr 0), f (hi i) (lo i) = ∑ a ∈ range 0, ∑ b ∈ range a, f a b
  | zero => simp [tr]
  --> i : n ≤ M → ∑ i ∈ range (tr n), f (hi i) (lo i) = ∑ a ∈ range n, ∑ b ∈ range a, f a b;  h : n + 1 ≤ M
  --> ⊢ ∑ i ∈ range (tr (n + 1)), f (hi i) (lo i) = ∑ a ∈ range (n + 1), ∑ b ∈ range a, f a b
  | succ n i => rw [trs,sum_range_add,i (by omega),sum_range_succ]; congr 1; /-> ⊢ ∑ x ∈ range n, f (hi (tr n + x)) (lo (tr n + x)) = ∑ b ∈ range n, f n b -/ exact scr fun b l => by simp only [(F14 H).2 n h b l]
lemma trl {n} (h : n ≤ M) {i} (l : i<tr n) : hi i<n ∧ lo i<n := by
  induction n with
  --> h : 0 ≤ M;  l : i < tr 0  ⊢ hi i < 0 ∧ lo i < 0
  | zero => simp [tr] at l
  | succ n ih =>
    --> ih : n ≤ M → i < tr n → hi i < n ∧ lo i < n;  h : n + 1 ≤ M;  l : i < tr (n + 1)
    --> ⊢ hi i < n + 1 ∧ lo i < n + 1
    rw [trs] at l; have := (F14 H).2 n h (i-tr n)
    --> l : i < tr n + n
    --> this : i - tr n < n → hi (tr n + (i - tr n)) = n ∧ lo (tr n + (i - tr n)) = i - tr n
    by_cases c : i<tr n
    --> c : i < tr n
    · have := ih (by omega) c; /-> this : hi i < n ∧ lo i < n -/ omega
    --> c : ¬i < tr n
    · rw [Nat.add_sub_cancel' (by omega)] at this; /-> this : i - tr n < n → hi i = n ∧ lo i = i - tr n -/ omega
lemma anti {n} (h : n ≤ M) (x : T2) (k : ∀ a b, a<n → b<n → x b a = -x a b) (F : T2) : (Σ[n] a b, x a b*F a b) = Σ[tr n] i, x (hi i) (lo i)*(F (hi i) (lo i)-F (lo i) (hi i)) := by
  rw [sq2,tri H h fun a b => x a b*(F a b-F b a)]; refine scr fun a p => ?_
  --> a : ℕ;  p : a < n
  --> ⊢ ∑ b ∈ range a, (x a b * F a b + x b a * F b a) + x a a * F a a = ∑ b ∈ range a, x a b * (F a b - F b a)
  rw [show x a a=0 by linarith [k a a p p],zero_mul,add_zero]; /-> ⊢ ∑ b ∈ range a, (x a b * F a b + x b a * F b a) = ∑ b ∈ range a, x a b * (F a b - F b a) -/ exact scr fun b q => by rw [k a b p (by omega)]; /-> b : ℕ;  q : b < a  ⊢ x a b * F a b + -x a b * F b a = x a b * (F a b - F b a) -/ ring
lemma rep {n s v} (h : n ≤ M) (y : Sy n s v) (F) : ip n v F = Σ[tr n] P, Σ[P+1] Q, ww v P Q*(LL F P Q+s*LL F Q P) := by
  trans Σ[tr n] P Q, v (hi P) (lo P) (hi Q) (lo Q)*LL F P Q
  --> ⊢ ip n v F = ∑ P ∈ range (tr n), ∑ Q ∈ range (tr n), v (hi P) (lo P) (hi Q) (lo Q) * LL F P Q
  · simp only [ip,s4]; rw [scr fun a _ => (scr fun b _ => anti H h _ (y.q a b) _).trans sum_comm,sum_comm,scr fun Q _ => anti H h _ (fun a b => y.p a b _ _) _,sum_comm]
    --> ⊢ ∑ y ∈ range (tr n), ∑ x ∈ range (tr n), v (hi y) (lo y) (hi x) (lo x) * (F (hi y) (lo y) (hi x) (lo x) - F (hi y) (lo y) (lo x) (hi x) - (F (lo y) (hi y) (hi x) (lo x) - F (lo y) (hi y) (lo x) (hi x))) = …
    sc; rw [LL]; ring
  --> ⊢ ∑ P ∈ range (tr n), ∑ Q ∈ range (tr n), v (hi P) (lo P) (hi Q) (lo Q) * LL F P Q = …
  rw [sq2]; refine scr fun P p => ?_
  --> P : ℕ;  p : P < tr n
  --> ⊢ ∑ b ∈ range P, (v (hi P) (lo P) (hi b) (lo b) * LL F P b + v (hi b) (lo b) (hi P) (lo P) * LL F b P) + v (hi P) (lo P) (hi P) (lo P) * LL F P P = …
  have e (Q) (q : Q ≤ P) := y.f _ _ _ _ (trl H h p).1 (trl H h p).2 (trl H h (q.trans_lt p)).1 (trl H h (q.trans_lt p)).2
  --> e : ∀ Q ≤ P, v (hi Q) (lo Q) (hi P) (lo P) = s * v (hi P) (lo P) (hi Q) (lo Q)
  rw [sum_range_succ]; congr 1
  --> ⊢ … = ∑ x ∈ range P, ww v P x * (LL F P x + s * LL F x P)
  · exact scr fun Q q => by rw [e Q q.le,ww,if_neg q.ne']; /-> Q : ℕ;  q : Q < P  ⊢ v (hi P) (lo P) (hi Q) (lo Q) * LL F P Q + s * v (hi P) (lo P) (hi Q) (lo Q) * LL F Q P = 1 * v (hi P) (lo P) (hi Q) (lo Q) * (LL F P Q + s * LL F Q P) -/ ring
  --> ⊢ v (hi P) (lo P) (hi P) (lo P) * LL F P P = ww v P P * (LL F P P + s * LL F P P)
  · rw [ww,if_pos rfl]; /-> ⊢ v (hi P) (lo P) (hi P) (lo P) * LL F P P = 1 / 2 * v (hi P) (lo P) (hi P) (lo P) * (LL F P P + s * LL F P P) -/ linear_combination LL F P P/2*e P le_rfl
lemma sec3 {k o} (hk : k<3) (ho : o<2) (x : ℕ → T2) (y : ∀ a b c, a<S → b<S → x b a c = -x a b c) : 0 ≤ Σ[S] a b c, x a b c*Σ[S] e f g, x e f g*K3o k o a b c e f g := by
  have R (F : ℕ → T2) : (Σ[S] a b c, x a b c*F a b c) = Σ[tr S*S] i, x (hi (i/S)) (lo (i/S)) (i%S)*(F (hi (i/S)) (lo (i/S)) (i%S)-F (lo (i/S)) (hi (i/S)) (i%S)) := by
    rw [r3s,r3s,scr fun c _ => anti H (F3 H).1 _ (fun a b => y a b c) _,sum_comm,←dms]
  rw [R]; simp only [R]
  refine ((F15 H k hk).2.2.2 o ho fun i => x (hi (i/S)) (lo (i/S)) (i%S)).trans_eq ?_
  simp only [←sum_sub_distrib,mul_sum,K3a]; sc; /-> a✝¹ : i✝¹ ∈ range (tr S * S);  a✝ : i✝ ∈ range (tr S * S)  ⊢ (long) -/ ring
lemma ysy {s} (h : s=0 ∨ s=1 ∨ s=4 ∨ s=5 ∨ s=9) (a b c d) : gt s b a c d = -gt s a b c d ∧ gt s a b d c = -gt s a b c d ∧ gt s c d a b = gt s a b c d := by
  have e (a b c d) (n : gt s a b c d ≠ 0) : gt s b a c d = -gt s a b c d ∧ gt s c d a b = gt s a b c d := by
    obtain ⟨_,p,q,r⟩ := not_imp_comm.1 (gt0 s) n
    --> left✝ : a < M;  p : b < M;  q : c < M;  r : d < M
    obtain ⟨i,l,z⟩ := exists_ne_zero_of_sum_ne_zero n
    --> i : ℕ;  l : i ∈ range (ln s b c d);  z : (if ix s b c d i = a then vl s b c d i else 0) ≠ 0
    rw [mem_range] at l; rw [←(ite_ne_right_iff.1 z).1]
    --> l : i < ln s b c d
    --> ⊢ gt s b (ix s b c d i) c d = -gt s (ix s b c d i) b c d ∧ gt s c d (ix s b c d i) b = gt s (ix s b c d i) b c d
    exact ((F12 H b p s (by omega) c q d r).resolve_left (not_not.2 h)).resolve_left (by omega) i l
  have p (a b c d) : gt s b a c d = -gt s a b c d := by have h1 := e a b c d; have h2 := e b a c d; clear e; /-> h1 : gt s a b c d ≠ 0 → gt s b a c d = -gt s a b c d ∧ gt s c d a b = gt s a b c d;  h2 : gt s b a c d ≠ 0 → gt s a b c d = -gt s b a c d ∧ gt s c d b a = gt s b a c d -/ grind
  have f (a b c d) : gt s c d a b = gt s a b c d := by have h1 := e a b c d; have h2 := e c d a b; clear e p; /-> h1 : gt s a b c d ≠ 0 → gt s b a c d = -gt s a b c d ∧ gt s c d a b = gt s a b c d;  h2 : gt s c d a b ≠ 0 → gt s d c a b = -gt s c d a b ∧ gt s a b c d = gt s c d a b -/ grind
  exact ⟨p _ _ _ _,by rw [f d c a b,p c d,f a b],f _ _ _ _⟩
lemma sec4 {k v} (hk : k<3) (y : Sy S (sg k) v) : 0 ≤ KS k S v+(if k=2 then 0 else Cl k*ip S v (gt (4*k))^2) := by
  have e : KS k S v = ip S v fun a b c d => ip S v (K4 k a b c d) := by
    have O (u : T4) (s : ℝ) (h : s*s=1) (e : ∀ a b c d, a<S → b<S → c<S → d<S → u a b c d = s*v a b c d) : oo k S u = oo k S v :=
      scr fun b q => scr fun c r => scr fun d t => scr fun a p => scr fun f g => by simp only [e,p,q,r,t,g]; /-> u : T4;  s : ℝ;  h : s * s = 1;  e : ∀ (a b c d : ℕ), a < S → b < S → c < S → d < S → u a b c d = s * v a b c d;  b : ℕ;  q : b < S;  c : ℕ;  r : c < S;  d : ℕ;  t : d < S;  a : ℕ;  p : a < S;  f : ℕ;  g : f < S  ⊢ s * v a b c d * h0 k a f * (s * v f b c d) = v a b c d * h0 k a f * v f b c d -/ linear_combination v a b c d*h0 k a f*v f b c d*h
    have P (u w : T4) (s : ℝ) (h : s*s=1) (e : ∀ a b c d, a<S → b<S → c<S → d<S → u a b c d = s*w a b c d) : oq k S u = oq k S w :=
      scr fun c r => scr fun d t => s4c fun a p b q f g i j => by simp only [e,p,q,r,t,g,j]; /-> u w : T4;  s : ℝ;  h : s * s = 1;  e : ∀ (a b c d : ℕ), a < S → b < S → c < S → d < S → u a b c d = s * w a b c d;  c : ℕ;  r : c < S;  d : ℕ;  t : d < S;  a : ℕ;  p : a < S;  b : ℕ;  q : b < S;  f : ℕ;  g : f < S;  i : ℕ;  j : i < S  ⊢ s * w a b c d * ke k a b f i * (s * w f i c d) = w a b c d * ke k a b f i * w f i c d -/ linear_combination w a b c d*ke k a b f i*w f i c d*h
    rw [KS,O (fun a b c d => v b a c d) (-1) (by simp) (fun a b c d p q r s => by simp [y.p a b c d p q]),O _ _ (sg2 k) y.f,
      O (fun a b c d => v c d b a) (-sg k) (by simp [sg2]) (fun a b c d p q r s => by simp [y.q c d a b p q,y.f a b c d p q r s]),P _ _ _ (sg2 k) y.f,
      P (fun a b c d => v a c d b) (fun a b c d => v a c b d) (-1) (by simp) (fun a b c d p q r s => by simp [y.q a c b d q s]),
      P (fun a b c d => v c a b d) (fun a b c d => v a c b d) (-1) (by simp) (fun a b c d p q r s => by simp [y.p a c b d p r]),
      P (fun a b c d => v c a d b) (fun a b c d => v a c b d) 1 (by simp) (fun a b c d p q r s => by simp [y.p a c d b p r,y.q a c b d q s])]
    --> ⊢ ((((oo k S v + oo k S v + oo k S v + oo k S v + oq k S v + oq k S v + oq k S fun a b c d => v a c b d) + oq k S fun a b c d => v a c b d) + oq k S fun a b c d => v a c b d) + oq k S fun a b c d => v a c b d) + om k * ip S v v = …
    simp only [ip,s4,kn4,oo,oq,qf,q2]; ring
  let w (i) := ww v (hi i-1) (lo i)
  have R (F) : ip S v F = Σ[tr (tr S+1)] i, w i*(LL F (hi i-1) (lo i)+sg k*LL F (lo i) (hi i-1)) := by
    rw [rep H (F3 H).1 y,tri H (F14 H).1 fun P Q => ww v (P-1) Q*(LL F (P-1) Q+sg k*LL F Q (P-1)),sum_range_succ']; /-> ⊢ ∑ P ∈ range (tr S), ∑ Q ∈ range (P + 1), ww v P Q * (LL F P Q + sg k * LL F Q P) = ∑ k_1 ∈ range (tr S), ∑ b ∈ range (k_1 + 1), ww v (k_1 + 1 - 1) b * (LL F (k_1 + 1 - 1) b + sg k * LL F b (k_1 + 1 - 1)) + ∑ b ∈ range 0, ww v (0 - 1) b * (LL F (0 - 1) b + sg k * LL F b (0 - 1)) -/ simp
  have A (a b c d P Q) : LL (K4 k a b c d) P Q = K4a k a b c d P Q := by
    rw [K4a]; split_ifs with h; rfl; rw [not_or] at h; /-> h : ¬d = hi Q ∧ ¬d = lo Q  ⊢ LL (K4 k a b c d) P Q = 0 -/ simp only [LL,K4,h,if_false,sub_self]
  refine (pq (F16 H k hk) w).trans_eq ?_
  --> ⊢ qf (tr (tr S + 1)) (fun i j => K4c k (hi i - 1) (lo i) j + sg k * K4c k (lo i) (hi i - 1) j + if k = 2 then ↑(if hi i - 1 = lo i ∧ i = j then 1 else 0) else Cl k * (yl k i * yl k j)) w w = …
  rw [qf_add]; congr 1
  --> ⊢ qf (tr (tr S + 1)) (fun i j => K4c k (hi i - 1) (lo i) j + sg k * K4c k (lo i) (hi i - 1) j) w w = KS k S v
  · rw [e,R]; simp only [R,A,←K4b.eq_1]; simp only [qf,LL,K4c,mul_sum,←sum_sub_distrib,←sum_add_distrib]; sc; /-> a✝¹ : i✝¹ ∈ range (tr (tr S + 1));  a✝ : i✝ ∈ range (tr (tr S + 1))  ⊢ (long) -/ ring
  --> ⊢ qf (tr (tr S + 1)) (fun i j => …) w w = …
  by_cases h : k=2 <;> simp only [h,if_true,if_false]
  --> h : k = 2  ⊢ qf (tr (tr S + 1)) (fun i j => ↑(if hi i - 1 = lo i ∧ i = j then 1 else 0)) w w = 0
  · refine sum_eq_zero fun i l => sum_eq_zero fun j _ => ?_
    --> i : ℕ;  l : i ∈ range (tr (tr S + 1));  j : ℕ;  x✝ : j ∈ range (tr (tr S + 1))
    --> ⊢ w i * (fun i j => ↑(if hi i - 1 = lo i ∧ i = j then 1 else 0)) i j * w j = 0
    dsimp only; split_ifs with z; swap; /-> z : ¬(hi i - 1 = lo i ∧ i = j)  ⊢ w i * ↑0 * w j = 0 -/ simp
    --> z : hi i - 1 = lo i ∧ i = j  ⊢ w i * ↑1 * w j = 0
    have t := trl H (F14 H).1 (mem_range.1 l)
    --> t : hi i < (tr S).succ ∧ lo i < (tr S).succ
    have t0 : 0<tr S := Nat.pos_of_ne_zero fun e => by rw [e] at l; /-> l : i ∈ range (tr (0 + 1));  e : tr S = 0  ⊢ False -/ simp [tr] at l
    have t := trl H (F3 H).1 (i:=lo i) (by omega)
    --> t : hi (lo i) < S ∧ lo (lo i) < S
    have := y.f _ _ _ _ t.1 t.2 t.1 t.2; simp only [sg,h,if_true] at this
    --> this : v (hi (lo i)) (lo (lo i)) (hi (lo i)) (lo (lo i)) = -1 * v (hi (lo i)) (lo (lo i)) (hi (lo i)) (lo (lo i))
    simp only [w,ww,z.1,show v (hi (lo i)) (lo (lo i)) (hi (lo i)) (lo (lo i))=0 by linarith]; /-> ⊢ (if True then 1 / 2 else 1) * 0 * ↑1 * ((if hi j - 1 = lo j then 1 / 2 else 1) * v (hi (hi j - 1)) (lo (hi j - 1)) (hi (lo j)) (lo (lo j))) = 0 -/ simp
  --> h : ¬k = 2
  --> ⊢ qf (tr (tr S + 1)) (fun i j => Cl k * (yl k i * yl k j)) w w = Cl k * ip S v (gt (4 * k)) ^ 2
  · have Y := ysy H (s:=4*k) (by omega)
    --> Y : ∀ (a b c d : ℕ), gt (4 * k) b a c d = -gt (4 * k) a b c d ∧ gt (4 * k) a b d c = -gt (4 * k) a b c d ∧ gt (4 * k) c d a b = gt (4 * k) a b c d
    have L (P Q) : LL (gt (4*k)) P Q = 4*gt (4*k) (hi P) (lo P) (hi Q) (lo Q) := by
      rw [LL,(Y (hi P) (lo P) _ _).1,(Y (hi P) (lo P) _ _).1,(Y _ _ (hi Q) (lo Q)).2.1]; /-> ⊢ … - -gt (4 * k) (hi P) (lo P) (hi Q) (lo Q) - (-gt (4 * k) (hi P) (lo P) (hi Q) (lo Q) - - -gt (4 * k) (hi P) (lo P) (hi Q) (lo Q)) = 4 * gt (4 * k) (hi P) (lo P) (hi Q) (lo Q) -/ ring
    rw [qf_cm,qf_r1,←sq,R]; congr 2; sc; rw [L,L,(Y _ _ (hi (lo _)) (lo (lo _))).2.2,yl,sg,if_neg h]; /-> a✝ : i✝ ∈ range (tr (tr S + 1))  ⊢ w i✝ * (8 * gt (4 * k) (hi (hi i✝ - 1)) (lo (hi i✝ - 1)) (hi (lo i✝)) (lo (lo i✝))) = w i✝ * (4 * gt (4 * k) (hi (hi i✝ - 1)) (lo (hi i✝ - 1)) (hi (lo i✝)) (lo (lo i✝)) + 1 * (4 * gt (4 * k) (hi (hi i✝ - 1)) (lo (hi i✝ - 1)) (hi (lo i✝)) (lo (lo i✝)))) -/ ring
lemma sect {k v n s} (hk : k<3) (y : Sy S s v) (h : S ≤ n) : KS k S v ≤ KS k n v := by
  obtain ⟨L,rfl⟩ := Nat.exists_eq_add_of_le h
  --> L : ℕ;  h : S ≤ S + L  ⊢ KS k S v ≤ KS k (S + L) v
  obtain ⟨w0,w1,w2,-⟩ := F15 H k hk
  --> w0 : 0 ≤ om k;  w1 : psd S fun a e => K1 k a e
  --> w2 : psd (S * S) fun i j => K2 k (i / S) (i % S) (j / S) (j % S)
  have e1 (x : ℕ → ℝ) := pq w1 x
  --> e1 : ∀ (x : ℕ → ℝ), 0 ≤ qf S (fun a e => K1 k a e) x x
  simp only [K1,qf_add,qf_d,←mul_sum,sq] at e1
  --> e1 : ∀ (x : ℕ → ℝ), 0 ≤ qf S (h0 k) x x + om k * ∑ i ∈ range S, x i * x i
  have e2 (x : T2) := le_of_le_of_eq (b:=qf _ _ _ _) (pq w2 fun i => x (i/S) (i%S)) (Eq.trans (by rw [←dms]; exact scr fun i _ => by rw [←dms]) (kn2 k (range S) (range S) x))
  --> e2 : ∀ (x : T2), 0 ≤ ∑ b ∈ range S, ∑ a ∈ range S, ∑ e ∈ range S, x a b * h0 k a e * x e b + ∑ a ∈ range S, ∑ b ∈ range S, ∑ f ∈ range S, x a b * h0 k b f * x a f + ∑ a ∈ range S, ∑ b ∈ range S, ∑ e ∈ range S, ∑ f ∈ range S, x a b * ke k a b e f * x e f + om k * ∑ a ∈ range S, ∑ b ∈ range S, x a b * x a b
  have e3 (d) := le_of_le_of_eq (sec3 H hk two_pos (v · · · d) fun a b c => y.p a b c d) (kn3 k _ _ _ _)
  have e4 (c) := le_of_le_of_eq (sec3 H hk two_pos (v · · c ·) fun a b d => y.p a b c d) (kn3 k _ _ _ _)
  have e5 (x : ℕ → T2) (y) := le_of_le_of_eq (sec3 H hk one_lt_two (fun a b c => x c a b) y) (Eq.trans (by symm; rw [r3s]; sc; rw [r3s]; rfl) (kn3 k (range S) (range S) (range S) x))
  have P {f : ℕ → ℝ} (h : ∀ i, 0 ≤ f i) : 0 ≤ Σ[L] i, f (S+i) := sum_nonneg fun _ _ => h _
  have T := add_nonneg (add_nonneg (add_nonneg (P e3) (P e4)) (add_nonneg (P fun a => e5 (v a) fun c d b => y.q a b c d) (P fun b => e5 (v · b) fun c d a => y.q a b c d)))
    (P fun i => P fun j => add_nonneg (add_nonneg (add_nonneg (add_nonneg (e2 (v i j)) (e2 (v i · j))) (add_nonneg (e2 (v i · · j)) (e2 (v · i j)))) (add_nonneg (e2 (v · i · j)) (e2 (v · · i j))))
    (P fun l => add_nonneg (add_nonneg (add_nonneg (e1 (v · i j l)) (e1 (v i · j l))) (add_nonneg (e1 (v i j · l)) (e1 (v i j l)))) (P fun m => mul_nonneg w0 (mul_self_nonneg (v i j l m)))))
  have o3 (n) : oo k n (fun a b c d => v c d a b) = oo k n fun a b c d => v b c a d := r3s _ _
  have o4 (n) : oo k n (fun a b c d => v c d b a) = oo k n fun a b c d => v b c d a := r3s _ _
  simp only [KS,o3,o4]
  simp only [oo,oq,ip,q2,s4,qf,sum_range_add] at T ⊢
  simp (maxSteps:=10000000) only [sum_add_distrib] at T ⊢
  simp (maxSteps:=10000000) only [sum_comm (s:=range S) (t:=range L)]
  simp only [←mul_sum _ _ (om k)] at T
  linarith
end
section
open Numerics
def QQ (k : ℕ) (m c : ℕ → ℝ) := qf M (Qg k 0 0) m m+qf M (Qg k 0 1) m c+qf M (Qg k 1 0) c m+qf M (Qg k 1 1) c c
def O1 (k : ℕ) (Y Z : T4) := Σ[M+1] b c d, QQ k (Y · b c d) (Z · b c d)
def P2 (W Y Z : T4) := Σ[M+1] c d, (q2 M W (Y · · c d) (Y · · c d)-q2 M (ER 0) (Z · · c d) (Z · · c d))
def Tot (k : ℕ) (W Y Z : T4) := O1 k Y Z+O1 k (fun a b c d => Y b a c d) (fun a b c d => Z b a c d)+O1 k (fun a b c d => Y c d a b) (fun a b c d => Z c d a b)+O1 k (fun a b c d => Y c d b a) (fun a b c d => Z c d b a)+
  P2 W Y Z+P2 W (fun a b c d => Y c d a b) (fun a b c d => Z c d a b)+P2 W (fun a b c d => Y a c b d) (fun a b c d => Z a c b d)+P2 W (fun a b c d => Y a c d b) (fun a b c d => Z a c d b)+P2 W (fun a b c d => Y c a b d) (fun a b c d => Z c a b d)+P2 W (fun a b c d => Y c a d b) (fun a b c d => Z c a d b)
def GW (W : T4) := (∀ a<M, ∀ b<M, ∀ c<M, ∀ d<M, RR a b c d = RR c d a b) ∧ ∀ u z : T2, 2*(Σ[M] a b, u a b*z a b)-q2 M RR u u ≤ q2 M W z z
lemma column {ι : Type} [DecidableEq ι] (s t : Finset ι) (h : t ⊆ s) (R X RX : ι → ι → ℝ) (hR : ∀ p ∈ s, ∀ q ∈ s, R p q = R q p) (hX : ∀ q p, RX q p = ∑ r ∈ s, X q r*R p r) (D I U y v : ι → ℝ) (c w : ℝ)
    (d1 : ∀ p ∈ t, D p=0 ∧ I p=0) (d2 : ∀ p ∈ s, p ∉ t → 0<D p ∧ I p=3/D p)
    (hw : ∀ u : ι → ℝ, 2*∑ p ∈ s, u p*(v p+c*y p)-∑ p ∈ s, ∑ q ∈ s, u p*R p q*u q ≤ w) :
    ∑ q ∈ t, ∑ r ∈ t, v q*(2*X r q-∑ p ∈ s, X q p*(RX r p+I p*X r p))*v r-∑ p ∈ s, D p/3*v p^2+2*c*(∑ p ∈ s, v p*U p+∑ q ∈ t, v q*∑ p ∈ s, (y p*X q p-U p*RX q p))+c^2*(2*∑ p ∈ s, U p*y p-∑ p ∈ s, ∑ q ∈ s, U p*R p q*U q) ≤ w := by
  obtain ⟨u,hu⟩ : ∃ u : ι → ℝ, ∀ p, u p = ∑ q ∈ t, v q*X q p := ⟨_,fun _ => rfl⟩
  obtain ⟨z,hz⟩ : ∃ u : ι → ℝ, ∀ p, u p = ∑ q ∈ t, v q*RX q p := ⟨_,fun _ => rfl⟩
  have z' (p) : z p = ∑ q ∈ s, R p q*u q := by simp only [hz,hu,hX,mul_sum]; rw [sum_comm]; sc; /-> a✝¹ : i✝¹ ∈ s;  a✝ : i✝ ∈ t  ⊢ v i✝ * (X i✝ i✝¹ * R p i✝¹) = R p i✝¹ * (v i✝ * X i✝ i✝¹) -/ ring
  have a : ∑ q ∈ t, ∑ r ∈ t, v q*(2*X r q-∑ p ∈ s, X q p*(RX r p+I p*X r p))*v r = ∑ p ∈ s, ((if p ∈ t then 2*v p*u p else 0)-u p*(z p+I p*u p)) := by
    simp only [mul_sub,sub_mul,sum_sub_distrib,sum_ite_mem,inter_eq_right.2 h]; congr 1
    --> ⊢ ∑ x ∈ t, ∑ x_1 ∈ t, v x * (2 * X x_1 x) * v x_1 = ∑ x ∈ t, 2 * v x * u x
    · simp only [hu,mul_sum]; sc; /-> i✝¹ : ι;  a✝¹ : i✝¹ ∈ t;  i✝ : ι;  a✝ : i✝ ∈ t  ⊢ v i✝¹ * (2 * X i✝ i✝¹) * v i✝ = 2 * v i✝¹ * (v i✝ * X i✝ i✝¹) -/ ring
    --> ⊢ ∑ x ∈ t, ∑ x_1 ∈ t, (v x * ∑ p ∈ s, X x p * (RX x_1 p + I p * X x_1 p)) * v x_1 = ∑ x ∈ s, u x * (z x + I x * u x)
    · simp only [hu,hz,mul_sum _ _ (I _),←sum_add_distrib]; simp only [sum_mul]; simp only [mul_sum,sum_mul,sum_comm (s:=t) (t:=s)]; sc; /-> i✝² : ι;  a✝² : i✝² ∈ s;  i✝¹ : ι;  a✝¹ : i✝¹ ∈ t;  i✝ : ι;  a✝ : i✝ ∈ t  ⊢ v i✝¹ * (X i✝¹ i✝² * (RX i✝ i✝² + I i✝² * X i✝ i✝²)) * v i✝ = v i✝¹ * X i✝¹ i✝² * (v i✝ * RX i✝ i✝² + I i✝² * (v i✝ * X i✝ i✝²)) -/ ring
  have b : ∑ q ∈ t, v q*∑ p ∈ s, (y p*X q p-U p*RX q p) = ∑ p ∈ s, (y p*u p-U p*z p) := by
    simp only [hu,hz,mul_sum,←sum_sub_distrib]; rw [sum_comm]; sc; /-> i✝¹ : ι;  a✝¹ : i✝¹ ∈ s;  i✝ : ι;  a✝ : i✝ ∈ t  ⊢ v i✝ * (y i✝¹ * X i✝ i✝¹ - U i✝¹ * RX i✝ i✝¹) = y i✝¹ * (v i✝ * X i✝ i✝¹) - U i✝¹ * (v i✝ * RX i✝ i✝¹) -/ ring
  have e : ∑ p ∈ s, ∑ q ∈ s, (c*U p+u p)*R p q*(c*U q+u q) = c^2*∑ p ∈ s, ∑ q ∈ s, U p*R p q*U q+∑ p ∈ s, (c*U p+u p)*z p+c*∑ p ∈ s, ∑ q ∈ s, u p*R p q*U q := by
    simp only [z',mul_sum,←sum_add_distrib]; sc; /-> i✝¹ : ι;  a✝¹ : i✝¹ ∈ s;  i✝ : ι;  a✝ : i✝ ∈ s  ⊢ (c * U i✝¹ + u i✝¹) * R i✝¹ i✝ * (c * U i✝ + u i✝) = c ^ 2 * (U i✝¹ * R i✝¹ i✝ * U i✝) + (c * U i✝¹ + u i✝¹) * (R i✝¹ i✝ * u i✝) + c * (u i✝¹ * R i✝¹ i✝ * U i✝) -/ ring
  have f : ∑ p ∈ s, ∑ q ∈ s, u p*R p q*U q = ∑ p ∈ s, U p*z p := by rw [sum_comm]; simp only [z',mul_sum]; sc; rw [hR _ ‹_› _ ‹_›]; /-> i✝¹ : ι;  a✝¹ : i✝¹ ∈ s;  i✝ : ι;  a✝ : i✝ ∈ s  ⊢ u i✝ * R i✝¹ i✝ * U i✝¹ = U i✝¹ * (R i✝¹ i✝ * u i✝) -/ ring
  refine le_trans ?_ (hw fun p => c*U p+u p)
  --> ⊢ … ≤ 2 * ∑ p ∈ s, (c * U p + u p) * (v p + c * y p) - ∑ p ∈ s, ∑ q ∈ s, (c * U p + u p) * R p q * (c * U q + u q)
  rw [a,b,e,f,mul_sub]; generalize c^2*∑ p ∈ s, ∑ q ∈ s, U p*R p q*U q=r
  --> r : ℝ
  --> ⊢ ∑ p ∈ s, ((if p ∈ t then 2 * v p * u p else 0) - u p * (z p + I p * u p)) - ∑ p ∈ s, D p / 3 * v p ^ 2 + 2 * c * (∑ p ∈ s, v p * U p + ∑ p ∈ s, (y p * u p - U p * z p)) + (c ^ 2 * (2 * ∑ p ∈ s, U p * y p) - r) ≤ … - (r + ∑ p ∈ s, (c * U p + u p) * z p + c * ∑ p ∈ s, U p * z p)
  rw [←add_sub_assoc,add_assoc r,←sub_sub _ r,sub_right_comm,sub_le_sub_iff_right]
  --> ⊢ … + c ^ 2 * (2 * ∑ p ∈ s, U p * y p) ≤ … - (∑ p ∈ s, (c * U p + u p) * z p + c * ∑ p ∈ s, U p * z p)
  simp only [mul_sum,←sum_add_distrib,←sum_sub_distrib]; refine sum_le_sum fun p m => ?_
  --> p : ι;  m : p ∈ s
  --> ⊢ … - u p * (z p + I p * u p) - D p / 3 * v p ^ 2 + 2 * c * (v p * U p + (y p * u p - U p * z p)) + c ^ 2 * (2 * (U p * y p)) ≤ 2 * ((c * U p + u p) * (v p + c * y p)) - ((c * U p + u p) * z p + c * (U p * z p))
  split_ifs with l
  --> l : p ∈ t
  --> ⊢ 2 * v p * u p - u p * (z p + I p * u p) - D p / 3 * v p ^ 2 + … + c ^ 2 * (2 * (U p * y p)) ≤ …
  · simp only [d1 p l]; /-> ⊢ 2 * v p * u p - u p * (z p + 0 * u p) - 0 / 3 * v p ^ 2 + … + c ^ 2 * (2 * (U p * y p)) ≤ … -/ linarith
  --> l : p ∉ t  ⊢ 0 - u p * (z p + I p * u p) - D p / 3 * v p ^ 2 + … + c ^ 2 * (2 * (U p * y p)) ≤ …
  · obtain ⟨g,i⟩ := d2 p m l
    --> g : 0 < D p;  i : I p = 3 / D p
    have : 0 ≤ 3/D p*(u p+D p/3*v p)^2 := by positivity
    rw [←sub_nonneg,i]; refine this.trans_eq ?_; field_simp; /-> ⊢ (3 * u p + D p * v p) ^ 2 = 3 * D p * (2 * (c * U p + u p) * (v p + c * y p) - z p * (c * U p + u p + c * U p)) - (3 * (D p * 0 - u p * (D p * z p + 3 * u p)) - D p ^ 2 * v p ^ 2 + 3 * D p * 2 * c * (v p * U p + (u p * y p - U p * z p)) + 3 * D p * 2 * c ^ 2 * U p * y p) -/ ring
lemma fib (s b c d) (f : ℕ → ℝ) : (Σ[ln s b c d] i, vl s b c d i*f (ix s b c d i)) = Σ[M] a, gt s a b c d*f a := by
  simp only [gt,sum_mul,ite_mul,zero_mul]; rw [sum_comm]; refine scr fun i h => ?_
  --> i : ℕ;  h : i < ln s b c d
  --> ⊢ vl s b c d i * f (ix s b c d i) = ∑ x ∈ range M, if ix s b c d i = x then vl s b c d i * f x else 0
  rw [sum_ite_eq,if_pos]; /-> ⊢ ix s b c d i ∈ range M -/ exact mem_range.2 (Nat.mod_lt _ (by unfold ln at h; /-> h : i < if b < M ∧ c < M ∧ d < M then fl (fi s b c d) else 0  ⊢ 0 < M -/ split_ifs at h <;> omega))
lemma dt_eq (s r) : dt s r = ip M (gt s) (gt r) := by rw [ip,sro,dt]; sc; /-> a✝² : i✝² ∈ range M;  a✝¹ : i✝¹ ∈ range M;  a✝ : i✝ ∈ range M  ⊢ ∑ i ∈ range (ln s i✝² i✝¹ i✝), vl s i✝² i✝¹ i✝ i * gt r (ix s i✝² i✝¹ i✝ i) i✝² i✝¹ i✝ = ∑ a ∈ range M, gt s a i✝² i✝¹ i✝ * gt r a i✝² i✝¹ i✝ -/ exact fib _ _ _ _ (gt r · _ _ _)
lemma ob_eq (k p q s r) : ob k p q s r = Σ[M] b c d, qf M (Qg k p q) (gt s · b c d) (gt r · b c d) := by
  rw [ob]; sc; simp only [fib r _ _ _ (Qg k p q _)]; rw [fib s _ _ _ fun a => Σ[M] e, gt r e _ _ _*Qg k p q a e,qf]; sx; sc; /-> a✝⁴ : i✝⁴ ∈ range M;  a✝³ : i✝³ ∈ range M;  a✝² : i✝² ∈ range M;  a✝¹ : i✝¹ ∈ range M;  a✝ : i✝ ∈ range M  ⊢ gt s i✝¹ i✝⁴ i✝³ i✝² * (gt r i✝ i✝⁴ i✝³ i✝² * Qg k p q i✝¹ i✝) = gt s i✝¹ i✝⁴ i✝³ i✝² * Qg k p q i✝¹ i✝ * gt r i✝ i✝⁴ i✝³ i✝² -/ ring
def go (s o : ℕ) : T4 := fun a b c d => gt s a (sw o b c) (sw o c b) d
lemma kv_eq (k s o c d a b) : kv k s o c d a b = Σ[M] e f, go s o e f c d*KK k a b e f := by rw [kv,sum_comm (s:=range M) (t:=range M)]; sc; /-> a✝ : i✝ ∈ range M  ⊢ ∑ i ∈ range (ln s (sw o i✝ c) (sw o c i✝) d), vl s (sw o i✝ c) (sw o c i✝) d i * KK k a b (ix s (sw o i✝ c) (sw o c i✝) d i) i✝ = ∑ x ∈ range M, go s o x i✝ c d * KK k a b x i✝ -/ exact fib _ _ _ _ (KK k a b · _)
lemma tb_eq (k s o) : tb k s o = Σ[M] c d, q2 M (KK k) (go s o · · c d) (go s o · · c d) := by
  trans s4 M fun a b c d => go s o a b c d*kv k s o c d a b
  --> ⊢ tb k s o = s4 M fun a b c d => go s o a b c d * kv k s o c d a b
  · rw [sro,tb]; sc; /-> a✝² : i✝² ∈ range M;  a✝¹ : i✝¹ ∈ range M;  a✝ : i✝ ∈ range M  ⊢ ∑ i ∈ range (ln s (sw o i✝² i✝¹) (sw o i✝¹ i✝²) i✝), vl s (sw o i✝² i✝¹) (sw o i✝¹ i✝²) i✝ i * kv k s o i✝¹ i✝ (ix s (sw o i✝² i✝¹) (sw o i✝¹ i✝²) i✝ i) i✝² = ∑ a ∈ range M, go s o a i✝² i✝¹ i✝ * kv k s o i✝¹ i✝ a i✝² -/ exact fib _ _ _ _ (kv k s o _ _ · _)
  --> ⊢ (s4 M fun a b c d => go s o a b c d * kv k s o c d a b) = …
  rw [sfl]; simp only [s4,q2,kv_eq,mul_sum]; sc; /-> a✝⁵ : i✝⁵ ∈ range M;  a✝⁴ : i✝⁴ ∈ range M;  a✝³ : i✝³ ∈ range M;  a✝² : i✝² ∈ range M;  a✝¹ : i✝¹ ∈ range M;  a✝ : i✝ ∈ range M  ⊢ go s o i✝³ i✝² i✝⁵ i✝⁴ * (go s o i✝¹ i✝ i✝⁵ i✝⁴ * KK k i✝³ i✝² i✝¹ i✝) = go s o i✝³ i✝² i✝⁵ i✝⁴ * KK k i✝³ i✝² i✝¹ i✝ * go s o i✝¹ i✝ i✝⁵ i✝⁴ -/ ring
lemma ln0 {s b c d} (h : ln s b c d=0) (a) : gt s a b c d = 0 := by simp [gt,h]
lemma Ux_eq (k o c d p q) : Ux k o c d p q = Σ[M] a b, (go (4*k) o a b c d*Xd p q a b-go (4*k+2+o) o a b c d*RX p q a b) := by
  rw [Ux,sum_comm (s:=range M) (t:=range M)]; sc; split_ifs with h
  --> a✝ : i✝ ∈ range M
  --> h : 0 < ln (4 * k) (sw o i✝ c) (sw o c i✝) d + ln (4 * k + 2 + o) (sw o i✝ c) (sw o c i✝) d
  --> ⊢ ∑ i ∈ range (ln (4 * k) (sw o i✝ c) (sw o c i✝) d), vl (4 * k) (sw o i✝ c) (sw o c i✝) d i * Xd p q (ix (4 * k) (sw o i✝ c) (sw o c i✝) d i) i✝ - ∑ i ∈ range (ln (4 * k + 2 + o) (sw o i✝ c) (sw o c i✝) d), vl (4 * k + 2 + o) (sw o i✝ c) (sw o c i✝) d i * RX p q (ix (4 * k + 2 + o) (sw o i✝ c) (sw o c i✝) d i) i✝ = ∑ x ∈ range M, (go (4 * k) o x i✝ c d * Xd p q x i✝ - go (4 * k + 2 + o) o x i✝ c d * RX p q x i✝)
  · rw [sum_sub_distrib]; congr 1; exact fib _ _ _ _ (Xd p q · _); /-> ⊢ … = ∑ x ∈ range M, … -/ exact fib _ _ _ _ (RX p q · _)
  --> a✝ : i✝ ∈ range M
  --> h : ¬0 < ln (4 * k) (sw o i✝ c) (sw o c i✝) d + ln (4 * k + 2 + o) (sw o i✝ c) (sw o c i✝) d
  --> ⊢ 0 = ∑ x ∈ range M, (go (4 * k) o x i✝ c d * Xd p q x i✝ - go (4 * k + 2 + o) o x i✝ c d * RX p q x i✝)
  · simp only [not_lt,Nat.le_zero,Nat.add_eq_zero_iff] at h; /-> h : ln (4 * k) (sw o i✝ c) (sw o c i✝) d = 0 ∧ ln (4 * k + 2 + o) (sw o i✝ c) (sw o c i✝) d = 0 -/ simp [go,ln0 h.1,ln0 h.2]
lemma ke_eq (k p q r s) : ke k p q r s = 2*Xd r s p q-Σ[M] a b, Xd p q a b*(RX r s a b+Di k a b*Xd r s a b) := by
  rw [ke,sum_comm (s:=range M) (t:=range M)]; congr 1; sc; /-> a✝ : i✝ ∈ range M  ⊢ ∑ i ∈ range (ln 8 i✝ p q), vl 8 i✝ p q i * (RX r s (ix 8 i✝ p q i) i✝ + Di k (ix 8 i✝ p q i) i✝ * Xd r s (ix 8 i✝ p q i) i✝) = ∑ x ∈ range M, Xd p q x i✝ * (RX r s x i✝ + Di k x i✝ * Xd r s x i✝) -/ exact fib _ _ _ _ fun a => RX r s a _+Di k a _*Xd r s a _
@[simp] lemma gta (s b c d) : gt s M b c d = 0 := gt0 _ (by simp)
@[simp] lemma gtb (s b c d) : gt s b M c d = 0 := gt0 _ (by simp)
@[simp] lemma gtc (s b c d) : gt s b c M d = 0 := gt0 _ (by simp)
@[simp] lemma gtd (s b c d) : gt s b c d M = 0 := gt0 _ (by simp)
@[simp] lemma goc (s o a b d) : go s o a b M d = 0 := by unfold go sw; /-> ⊢ gt s a (if o = 0 then b else M) (if o = 0 then M else b) d = 0 -/ split_ifs <;> simp
@[simp] lemma god (s o a b d) : go s o a b d M = 0 := by simp [go]
lemma ipN (v s) : ip (M+1) v (gt s) = ip M v (gt s) := by simp [ip,s4,sum_range_succ]
def Fo (k : ℕ) : T4 := fun a b c d => Σ[M] e, (gt (4*k) e b c d*(Qg k 0 0 a e+Qg k 0 0 e a)+gt (4*k+1) e b c d*(Qg k 0 1 a e+Qg k 1 0 e a))
def Uo (k o : ℕ) : T4 := fun a b c d => go (4*k+2+o) o a b c d+if a<S then if b<S then Ux k o c d a b else 0 else 0
def dw (D : T2) (v : T4) := s4 (M+1) fun a b c d => D a b*v a b c d^2
def gv (k a : ℕ) := if a<M then gm k a else 0
lemma qf_t (n m x y) : qf n m x y = qf n (fun i j => m j i) y x := by rw [qf,sum_comm,qf]; sc; ring
lemma r1_eq (k b c d) {a} (h : a<M) : r1 k a b c d = 2*Fo k a b c d+nu k*gt (4*k) a b c d+alp k*gt (4*k+1) a b c d+2*gt (4*k+2) a b c d+4*gt (4*k+3) a b c d := by
  rw [r1]; split_ifs with z
  --> z : 0 < rz k b c d
  --> ⊢ ∑ i ∈ range (ln (4 * k) b c d), vl (4 * k) b c d i * Qa k a (ix (4 * k) b c d i) + ∑ i ∈ range (ln (4 * k + 1) b c d), vl (4 * k + 1) b c d i * Qb k a (ix (4 * k + 1) b c d i) + 2 * gt (4 * k + 2) a b c d + 4 * gt (4 * k + 3) a b c d = …
  · rw [fib _ _ _ _ (Qa k a),fib _ _ _ _ (Qb k a)]; simp only [Qa,Qb,Fo,mul_add,sum_add_distrib,mul_left_comm _ (2:ℝ),←mul_sum]; simp [h]; ring
  --> z : ¬0 < rz k b c d
  --> ⊢ 0 = 2 * Fo k a b c d + nu k * gt (4 * k) a b c d + alp k * gt (4 * k + 1) a b c d + 2 * gt (4 * k + 2) a b c d + 4 * gt (4 * k + 3) a b c d
  · simp only [rz,not_lt,Nat.le_zero,Nat.add_eq_zero_iff] at z; /-> z : ((ln (4 * k) b c d = 0 ∧ ln (4 * k + 1) b c d = 0) ∧ ln (4 * k + 2) b c d = 0) ∧ ln (4 * k + 3) b c d = 0 -/ simp [Fo,ln0 z.2,ln0 z.1.2,ln0 z.1.1.2,ln0 z.1.1.1]
def Vw (v u : T4) (t : ℝ) (y z Y Z : T4) := ∃ e : ℝ, e^2=t^2 ∧ ∀ a b c d, Y a b c d = u a b c d+e*y a b c d ∧ Z a b c d = e*z a b c d ∧ (a<M → b<M → c<M → d<M → e*u a b c d = t*v a b c d)
def B1 (k : ℕ) (u : T4) := oo k (M+1) u+dw (fun a _ => Dv k a+gv k a) u
def B2 (k : ℕ) (u : T4) := oq k (M+1) u-dw (fun a b => (Dv k a+Dv k b)/3) u
lemma s4le {n m} (h : n ≤ m) {f : T4} (p : ∀ a b c d, 0 ≤ f a b c d) : s4 n f ≤ s4 m f := by
  have this (n : ℕ) : s4 n f = ∑ x ∈ range n ×ˢ range n ×ˢ range n ×ˢ range n, f x.1 x.2.1 x.2.2.1 x.2.2.2 := by simp only [s4,sum_product]
  rw [this,this]; /-> ⊢ ∑ x ∈ range n ×ˢ range n ×ˢ range n ×ˢ range n, f x.1 x.2.1 x.2.2.1 x.2.2.2 ≤ ∑ x ∈ range m ×ˢ range m ×ˢ range m ×ˢ range m, f x.1 x.2.1 x.2.2.1 x.2.2.2 -/ exact sum_le_sum_of_subset_of_nonneg (by gcongr) fun _ _ _ => p _ _ _ _
lemma ipp (n v) : 0 ≤ ip n v v := s4le n.zero_le fun _ _ _ _ => mul_self_nonneg _
variable (H : Facts)
include H
lemma slot1 {k} (hk : k<3) {v u t Y Z} (h : Vw v u t (gt (4*k)) (gt (4*k+1)) Y Z) : B1 k u+t*ip M v (Fo k)+t^2*(ob k 0 0 (4*k) (4*k)+ob k 0 1 (4*k) (4*k+1)+ob k 1 0 (4*k+1) (4*k)+ob k 1 1 (4*k+1) (4*k+1)) ≤ O1 k Y Z := by
  obtain ⟨e,he,h⟩ := h
  --> e : ℝ;  he : e ^ 2 = t ^ 2
  --> h : ∀ (a b c d : ℕ), Y a b c d = u a b c d + e * gt (4 * k) a b c d ∧ Z a b c d = e * gt (4 * k + 1) a b c d ∧ (a < M → b < M → c < M → d < M → e * u a b c d = t * v a b c d)
  rw [←he,show t*ip M v (Fo k) = e*ip M u (Fo k) by s4e; /-> a✝³ : a✝⁴ < M;  a✝² : b✝ < M;  a✝¹ : c✝ < M;  a✝ : d✝ < M  ⊢ t * (v a✝⁴ b✝ c✝ d✝ * Fo k a✝⁴ b✝ c✝ d✝) = e * (u a✝⁴ b✝ c✝ d✝ * Fo k a✝⁴ b✝ c✝ d✝) -/ rw [←mul_assoc,←(h _ _ _ _).2.2 ‹_› ‹_› ‹_› ‹_›,mul_assoc]]
  --> ⊢ B1 k u + e * ip M u (Fo k) + e ^ 2 * … ≤ O1 k Y Z
  have a : ip M u (Fo k) = Σ[M+1] b c d, Σ[M] a, u a b c d*Fo k a b c d := by rw [ip,sro]; /-> ⊢ ∑ b ∈ range M, ∑ c ∈ range M, ∑ d ∈ range M, … = ∑ b ∈ range (M + 1), ∑ c ∈ range (M + 1), ∑ d ∈ range (M + 1), ∑ a ∈ range M, u a b c d * Fo k a b c d -/ simp [sum_range_succ,Fo]
  have b (p q s r) : ob k p q s r = Σ[M+1] b c d, qf M (Qg k p q) (gt s · b c d) (gt r · b c d) := by simp [ob_eq,sum_range_succ,qf]
  simp only [a,b,B1,oo,dw,sro,O1,mul_sum (range (M+1)),←sum_add_distrib,(h _ _ _ _).1,(h _ _ _ _).2.1]
  refine slr fun b _ => slr fun c _ => slr fun d _ => ?_
  --> b : ℕ;  x✝² : b < M + 1;  c : ℕ;  x✝¹ : c < M + 1;  d : ℕ;  x✝ : d < M + 1  ⊢ (long)
  have p := pq (F13 H k hk).2 (u · b c d)
  --> p : 0 ≤ qf M (fun a b => (Qg k 0 0 a b - if a < S ∧ b < S then h0 k a b else 0) - if a = b then Dv k a + gm k a else 0) (fun x => u x b c d) fun x => u x b c d
  --> ⊢ (long)
  rw [qf_sub,qf_sub,qf_cut (F3 H).1,qf_d,sub_sub,sub_nonneg] at p
  --> p : (qf S (h0 k) (fun x => u x b c d) fun x => u x b c d) + ∑ i ∈ range M, (Dv k i + gm k i) * u i b c d ^ 2 ≤ qf M (Qg k 0 0) (fun x => u x b c d) fun x => u x b c d
  --> ⊢ (long)
  rw [cut M.le_succ (g:=fun a => (Dv k a+gm k a)*u a b c d^2) (fun a h => by simp [gv,h]) fun a h => by simp [gv,Dv,h.not_gt]]
  grw [p]; apply le_of_eq
  have := qf_t M (Qg k 0 0) (gt (4*k) · b c d) (u · b c d)
  --> this : (qf M (Qg k 0 0) (fun x => gt (4 * k) x b c d) fun x => u x b c d) = qf M (fun i j => Qg k 0 0 j i) (fun x => u x b c d) fun x => gt (4 * k) x b c d
  --> ⊢ (long)
  have t := qf_t M (Qg k 1 0) (gt (4*k+1) · b c d) (u · b c d)
  --> he : e ^ 2 = t✝ ^ 2
  --> h : ∀ (a b c d : ℕ), … ∧ … ∧ (a < M → b < M → c < M → d < M → e * u a b c d = t✝ * v a b c d)
  --> t : (qf M (Qg k 1 0) (fun x => gt (4 * k + 1) x b c d) fun x => u x b c d) = qf M (fun i j => Qg k 1 0 j i) (fun x => u x b c d) fun x => gt (4 * k + 1) x b c d
  --> ⊢ (long)
  linear_combination (norm:=skip) -e*this-e*t
  simp only [QQ,qf,Fo,mul_sum,←sum_add_distrib,←sum_sub_distrib]
  exact sum_eq_zero fun _ _ => sum_eq_zero fun _ _ => by ring
lemma slot2 {k W} (hk : k<3) (hW : GW W) (o) {v u t Y Z} (h : Vw v u t (go (4*k) o) (go (4*k+1) o) Y Z) : B2 k u+2*(t*ip M v (Uo k o))+t^2*(2*dt (4*k+2+o) (4*k)-tb 1 (4*k+2+o) o-tb 0 (4*k+1) o) ≤ P2 W Y Z := by
  obtain ⟨e,he,h⟩ := h; have SM := (F3 H).1
  --> e : ℝ;  he : e ^ 2 = t ^ 2
  --> h : ∀ (a b c d : ℕ), Y a b c d = u a b c d + e * go (4 * k) o a b c d ∧ Z a b c d = e * go (4 * k + 1) o a b c d ∧ (a < M → b < M → c < M → d < M → e * u a b c d = t * v a b c d)
  --> SM : S ≤ M
  rw [←he,show t*ip M v (Uo k o) = e*ip M u (Uo k o) by s4e; /-> a✝³ : a✝⁴ < M;  a✝² : b✝ < M;  a✝¹ : c✝ < M;  a✝ : d✝ < M  ⊢ t * (v a✝⁴ b✝ c✝ d✝ * Uo k o a✝⁴ b✝ c✝ d✝) = e * (u a✝⁴ b✝ c✝ d✝ * Uo k o a✝⁴ b✝ c✝ d✝) -/ rw [←mul_assoc,←(h _ _ _ _).2.2 ‹_› ‹_› ‹_› ‹_›,mul_assoc]]
  --> ⊢ B2 k u + 2 * (e * ip M u (Uo k o)) + e ^ 2 * … ≤ P2 W Y Z
  have a : ip M u (Uo k o) = Σ[M+1] c d, ((Σ[M] a b, u a b c d*go (4*k+2+o) o a b c d)+Σ[S] a b, u a b c d*Ux k o c d a b) := by
    trans Σ[M] c d, ((Σ[M] a b, u a b c d*go (4*k+2+o) o a b c d)+Σ[S] a b, u a b c d*Ux k o c d a b)
    --> ⊢ ip M u (Uo k o) = ∑ c ∈ range M, ∑ d ∈ range M, …
    · rw [ip,sfl,s4]; sc; simp only [Uo,mul_add,sum_add_distrib]; congr 1
      --> a✝¹ : i✝¹ ∈ range M;  a✝ : i✝ ∈ range M
      --> ⊢ (∑ x ∈ range M, ∑ x_1 ∈ range M, u x x_1 i✝¹ i✝ * if x < S then if x_1 < S then Ux k o i✝¹ i✝ x x_1 else 0 else 0) = ∑ a ∈ range S, ∑ b ∈ range S, u a b i✝¹ i✝ * Ux k o i✝¹ i✝ a b
      exact cut SM (fun i a => cut SM (fun j b => by simp [a,b]) fun j b => by simp [b.not_gt]) fun i a => by simp [a.not_gt]
    --> ⊢ ∑ c ∈ range M, ∑ d ∈ range M, … = ∑ c ∈ range (M + 1), ∑ d ∈ range (M + 1), (∑ a ∈ range M, ∑ b ∈ range M, u a b c d * go (4 * k + 2 + o) o a b c d + ∑ a ∈ range S, ∑ b ∈ range S, u a b c d * Ux k o c d a b)
    · simp [sum_range_succ,Ux_eq]
  have b (j s) : tb j s o = Σ[M+1] c d, q2 M (KK j) (go s o · · c d) (go s o · · c d) := by simp [tb_eq,sum_range_succ,q2,s4]
  have c (s r) : dt s r = Σ[M+1] c d, Σ[M] a b, go s o a b c d*go r o a b c d := by
    trans ip M (go s o) (go r o)
    --> ⊢ dt s r = ip M (go s o) (go r o)
    · rw [dt_eq]; unfold go sw; split_ifs; rfl; /-> h✝ : ¬o = 0  ⊢ ip M (gt s) (gt r) = ip M (fun a b c d => gt s a c b d) fun a b c d => gt r a c b d -/ exact s23 _ _
    --> ⊢ ip M (go s o) (go r o) = …
    · rw [ip,sfl]; /-> ⊢ (s4 M fun a b c d => go s o c d a b * go r o c d a b) = … -/ simp [s4,sum_range_succ]
  rw [B2,dw,sfl]
  --> ⊢ (oq k (M + 1) u - s4 (M + 1) fun a b c d => (Dv k c + Dv k d) / 3 * u c d a b ^ 2) + 2 * (e * ip M u (Uo k o)) + … ≤ P2 W Y Z
  simp only [a,b,c,oq,s4,P2,mul_sum (range (M+1)),←sum_add_distrib (s:=range (M+1)),←sum_sub_distrib (s:=range (M+1)),(h _ _ _ _).1,(h _ _ _ _).2.1]
  refine slr fun c _ => slr fun d _ => ?_
  --> c : ℕ;  x✝¹ : c < M + 1;  d : ℕ;  x✝ : d < M + 1  ⊢ (long)
  have D0 (a) : 0 ≤ Dv k a := by unfold Dv; split_ifs with l; exact ((F13 H k hk).1 a l.2).1.le; /-> l : ¬(S ≤ a ∧ a < M)  ⊢ 0 ≤ 0 -/ rfl
  have D1 (a) (l : S ≤ a ∧ a<M) : 0<Dv k a := by rw [Dv,if_pos l]; /-> ⊢ 0 < Dg k a -/ exact ((F13 H k hk).1 a l.2).1
  have p := column (range M ×ˢ range M) (range S ×ˢ range S) (by gcongr) (fun p q => RR p.1 p.2 q.1 q.2) (fun p q => Xd p.1 p.2 q.1 q.2) (fun p q => RX p.1 p.2 q.1 q.2)
    (fun p a q b => by simp at a b; exact hW.1 _ a.1 _ a.2 _ b.1 _ b.2) (fun q p => by rw [sum_product]; /-> q p : ℕ × ℕ  ⊢ RX q.1 q.2 p.1 p.2 = ∑ x ∈ range M, ∑ y ∈ range M, Xd q.1 q.2 (x, y).1 (x, y).2 * RR p.1 p.2 (x, y).1 (x, y).2 -/ exact kv_eq _ _ _ _ _ _ _)
    (fun p => Dv k p.1+Dv k p.2) (fun p => Di k p.1 p.2) (fun p => go (4*k+2+o) o p.1 p.2 c d) (fun p => go (4*k) o p.1 p.2 c d) (fun p => u p.1 p.2 c d) e _
    (fun p a => by simp at a; /-> p : ℕ × ℕ;  a : p.1 < S ∧ p.2 < S  ⊢ Dv k p.1 + Dv k p.2 = 0 ∧ Di k p.1 p.2 = 0 -/ simp [Dv,Di,a,a.1.not_ge,a.2.not_ge])
    (fun p a b => by
      --> p : ℕ × ℕ;  a : p ∈ range M ×ˢ range M;  b : p ∉ range S ×ˢ range S
      --> ⊢ 0 < Dv k p.1 + Dv k p.2 ∧ Di k p.1 p.2 = 3 / (Dv k p.1 + Dv k p.2)
      simp only [mem_product,mem_range] at a b; refine ⟨?_,if_neg b⟩
      --> a : p.1 < M ∧ p.2 < M;  b : ¬(p.1 < S ∧ p.2 < S)  ⊢ 0 < Dv k p.1 + Dv k p.2
      by_cases l : S ≤ p.1; linarith [D1 _ ⟨l,a.1⟩,D0 p.2]; /-> l : ¬S ≤ p.1 -/ linarith [D1 p.2 (by omega),D0 p.1])
    (fun w => le_of_eq_of_le (by simp only [sum_product,q2,s4]) (hW.2 (fun a b => w (a,b)) fun a b => u a b c d+e*go (4*k) o a b c d))
  simp only [sum_product,←ke_eq,←Ux_eq] at p
  have l : (Σ[M] a b, (Dv k a+Dv k b)/3*u a b c d^2) ≤ Σ[M+1] a b, (Dv k a+Dv k b)/3*u a b c d^2 := by
    simp only [←sum_product']; /-> ⊢ ∑ x ∈ range M ×ˢ range M, (Dv k x.1 + Dv k x.2) / 3 * u x.1 x.2 c d ^ 2 ≤ ∑ x ∈ range (M + 1) ×ˢ range (M + 1), (Dv k x.1 + Dv k x.2) / 3 * u x.1 x.2 c d ^ 2 -/ exact sum_le_sum_of_subset_of_nonneg (by gcongr <;> simp) fun x _ _ => by have := D0 x.1; have := D0 x.2; /-> x : ℕ × ℕ;  x✝¹ : x ∈ range (M + 1) ×ˢ range (M + 1);  x✝ : x ∉ range M ×ˢ range M;  this✝ : 0 ≤ Dv k x.1;  this : 0 ≤ Dv k x.2  ⊢ 0 ≤ (Dv k x.1 + Dv k x.2) / 3 * u x.1 x.2 c d ^ 2 -/ positivity
  have q (z : T2) : q2 M (ER 0) (fun a b => e*z a b) (fun a b => e*z a b) = e^2*q2 M (KK 0) z z := by s4e; simp only [KK,if_true]; /-> a✝³ : a✝⁴ < M;  a✝² : b✝ < M;  a✝¹ : c✝ < M;  a✝ : d✝ < M  ⊢ e * z a✝⁴ b✝ * ER 0 a✝⁴ b✝ c✝ d✝ * (e * z c✝ d✝) = e ^ 2 * (z a✝⁴ b✝ * ER 0 a✝⁴ b✝ c✝ d✝ * z c✝ d✝) -/ ring
  rw [q,show KK 1=RR from rfl]; simp only [q2,s4] at p ⊢; linarith
def Gm (k : ℕ) (v : T4) := ip M v fun a b c d => (gm k a+gm k b+gm k c+gm k d)*v a b c d
lemma resid {k v} (hk : k<3) (y : Sy M 1 v) (t : ℝ) : 0 ≤ Gm k v+2*t*ip M v (r2 k)+t^2*rs k := by
  simp only [Gm,rep H le_rfl y,rs,mul_sum,←sum_add_distrib]
  --> ⊢ 0 ≤ ∑ x ∈ range (tr M), ∑ x_1 ∈ range (x + 1), (ww v x x_1 * (LL (fun a b c d => (gm k a + gm k b + gm k c + gm k d) * v a b c d) x x_1 + 1 * LL (fun a b c d => (gm k a + gm k b + gm k c + gm k d) * v a b c d) x_1 x) + 2 * t * (ww v x x_1 * (LL (r2 k) x x_1 + 1 * LL (r2 k) x_1 x)) + t ^ 2 * ((r3 k x x_1 + r3 k x_1 x) ^ 2 / (8 * (gm k (hi x) + gm k (lo x) + gm k (hi x_1) + gm k (lo x_1)))))
  refine sum_nonneg fun P p => sum_nonneg fun Q q => ?_; rw [mem_range] at p q
  --> P : ℕ;  p : P < tr M;  Q : ℕ;  q : Q < P + 1
  --> ⊢ 0 ≤ ww v P Q * (LL … P Q + 1 * LL … Q P) + 2 * t * (ww v P Q * (LL (r2 k) P Q + 1 * LL (r2 k) Q P)) + t ^ 2 * ((r3 k P Q + r3 k Q P) ^ 2 / (8 * (gm k (hi P) + gm k (lo P) + gm k (hi Q) + gm k (lo Q))))
  have L (P Q) (p : P<tr M) (q : Q<tr M) : LL (fun a b c d => (gm k a+gm k b+gm k c+gm k d)*v a b c d) P Q = 4*(gm k (hi P)+gm k (lo P)+gm k (hi Q)+gm k (lo Q))*v (hi P) (lo P) (hi Q) (lo Q) := by
    have p := trl H le_rfl p; have q := trl H le_rfl q
    --> p : hi P < M ∧ lo P < M;  q : hi Q < M ∧ lo Q < M
    simp only [LL,y.p _ _ _ _ p.1 p.2,y.q _ _ _ _ q.1 q.2]; /-> ⊢ … * v (hi P) (lo P) (hi Q) (lo Q) - (gm k (lo P) + gm k (hi P) + gm k (hi Q) + gm k (lo Q)) * -v (hi P) (lo P) (hi Q) (lo Q) - ((gm k (hi P) + gm k (lo P) + gm k (lo Q) + gm k (hi Q)) * -v (hi P) (lo P) (hi Q) (lo Q) - (gm k (lo P) + gm k (hi P) + gm k (lo Q) + gm k (hi Q)) * - -v (hi P) (lo P) (hi Q) (lo Q)) = 4 * (gm k (hi P) + gm k (lo P) + gm k (hi Q) + gm k (lo Q)) * v (hi P) (lo P) (hi Q) (lo Q) -/ ring
  have q : Q<tr M := by omega
  rw [L P Q p q,L Q P q p]; have p := trl H le_rfl p; have q := trl H le_rfl q
  --> p : hi P < M ∧ lo P < M;  q : hi Q < M ∧ lo Q < M
  --> ⊢ 0 ≤ ww v P Q * (4 * … * v (hi P) (lo P) (hi Q) (lo Q) + 1 * (4 * (gm k (hi Q) + gm k (lo Q) + gm k (hi P) + gm k (lo P)) * v (hi Q) (lo Q) (hi P) (lo P))) + 2 * t * (ww v P Q * (LL (r2 k) P Q + 1 * LL (r2 k) Q P)) + t ^ 2 * ((r3 k P Q + r3 k Q P) ^ 2 / (8 * (gm k (hi P) + gm k (lo P) + gm k (hi Q) + gm k (lo Q))))
  have G {a} (h) := ((F13 H k hk).1 a h).2
  --> G : ∀ {a : ℕ}, a < M → 0 < gm k a
  have g := add_pos (add_pos (add_pos (G p.1) (G p.2)) (G q.1)) (G q.2)
  --> g : 0 < gm k (hi P) + gm k (lo P) + gm k (hi Q) + gm k (lo Q)
  rw [y.f _ _ _ _ p.1 p.2 q.1 q.2,show gm k (hi Q)+gm k (lo Q)+gm k (hi P)+gm k (lo P)=gm k (hi P)+gm k (lo P)+gm k (hi Q)+gm k (lo Q) by ring,show LL (r2 k)=r3 k from rfl,ww]
  --> ⊢ 0 ≤ (if P = Q then 1 / 2 else 1) * v (hi P) (lo P) (hi Q) (lo Q) * (… + 1 * (4 * … * (1 * v (hi P) (lo P) (hi Q) (lo Q)))) + 2 * t * ((if P = Q then 1 / 2 else 1) * v (hi P) (lo P) (hi Q) (lo Q) * (r3 k P Q + 1 * r3 k Q P)) + t ^ 2 * ((r3 k P Q + r3 k Q P) ^ 2 / (8 * (gm k (hi P) + gm k (lo P) + gm k (hi Q) + gm k (lo Q))))
  simp only [one_mul]; generalize gm k (hi P)+_+_+_=γ at *; generalize v _ _ _ _=x; generalize r3 k P Q+_=r
  --> γ : ℝ;  g : 0 < γ;  x r : ℝ
  --> ⊢ 0 ≤ (if P = Q then 1 / 2 else 1) * x * (4 * γ * x + 4 * γ * x) + 2 * t * ((if P = Q then 1 / 2 else 1) * x * r) + t ^ 2 * (r ^ 2 / (8 * γ))
  split_ifs
  --> h✝ : P = Q
  --> ⊢ 0 ≤ 1 / 2 * x * (4 * γ * x + 4 * γ * x) + 2 * t * (1 / 2 * x * r) + t ^ 2 * (r ^ 2 / (8 * γ))
  · exact le_of_le_of_eq (b:=(4*γ*x+t*r)^2/(8*γ)+2*γ*x^2) (by positivity) (by field_simp; /-> ⊢ 2 * ((4 * γ * x + t * r) ^ 2 + γ ^ 2 * x ^ 2 * 8 * 2) = γ * x * 8 * (4 * γ * x * (1 + 1) + t * r * 2) + t ^ 2 * r ^ 2 * 2 -/ ring)
  --> h✝ : ¬P = Q  ⊢ 0 ≤ 1 * x * (4 * γ * x + 4 * γ * x) + 2 * t * (1 * x * r) + t ^ 2 * (r ^ 2 / (8 * γ))
  · exact le_of_le_of_eq (b:=(8*γ*x+t*r)^2/(8*γ)) (by positivity) (by field_simp; /-> ⊢ (8 * γ * x + t * r) ^ 2 = 8 * γ * x * (γ * x * 4 * (1 + 1) + t * r * 2) + t ^ 2 * r ^ 2 -/ ring)
lemma tot_ge {k W v t} (hk : k<3) (hW : GW W) (y : Sy M (sg k) v) (ht : t=0 ∨ k<2) :
    KS k (M+1) v-om k*ip (M+1) v v+Gm k v+2*t*(ip M v (r2 k)-nu k*ip M v (gt (4*k))-alp k*ip M v (gt (4*k+1)))+t^2*(k0 k-((-9.68-Eu-alp k)*dt (4*k) (4*k)+2*alp k*dt (4*k) (4*k+1)+(9.68+Eu-alp k)*dt (4*k+1) (4*k+1))) ≤
    Tot k W (fun a b c d => v a b c d+t*gt (4*k) a b c d) (fun a b c d => t*gt (4*k+1) a b c d) := by
  have p (a b c d) : t*gt (4*k) b a c d = -t*gt (4*k) a b c d ∧ t*gt (4*k+1) b a c d = -t*gt (4*k+1) a b c d := by
    obtain h|h := ht; simp [h]; /-> h : k < 2 -/ simp [(ysy H (s:=4*k) (by omega) a b c d).1,(ysy H (s:=4*k+1) (by omega) a b c d).1]
  have q (a b c d) : t*gt (4*k) a b d c = -t*gt (4*k) a b c d ∧ t*gt (4*k+1) a b d c = -t*gt (4*k+1) a b c d := by
    obtain h|h := ht; simp [h]; simp [(ysy H (s:=4*k) (by omega) a b c d).2.1,(ysy H (s:=4*k+1) (by omega) a b c d).2.1]
  have f (a b c d) : t*gt (4*k) c d a b = t*gt (4*k) a b c d ∧ t*gt (4*k+1) c d a b = t*gt (4*k+1) a b c d := by
    obtain h|h := ht; simp [h]; simp [(ysy H (s:=4*k) (by omega) a b c d).2.2,(ysy H (s:=4*k+1) (by omega) a b c d).2.2]
  have s (x) : t*(sg k*x)=t*x := by obtain h|h := ht; simp [h]; simp [sg,h.ne]
  let A (ρ κ : T4 → T4) := Vw (ρ v) (κ v) t (ρ (gt (4*k))) (ρ (gt (4*k+1))) (κ fun a b c d => v a b c d+t*gt (4*k) a b c d) (κ fun a b c d => t*gt (4*k+1) a b c d)
  let ρ (v : T4) : T4 := fun a b c d => v a c b d
  have a1 : A id id := ⟨t,by simp⟩
  have a2 : A id fun v a b c d => v b a c d := ⟨-t,by simp,fun a b c d => by simp +contextual [p a b c d,y.p a b c d]⟩
  have a3 : A id fun v a b c d => v c d a b := ⟨t,by simp,fun a b c d => by simp +contextual only [f a b c d,y.f a b c d,s]; /-> a b c d : ℕ  ⊢ v c d a b + t * gt (4 * k) a b c d = v c d a b + t * id (gt (4 * k)) a b c d ∧ t * gt (4 * k + 1) a b c d = t * id (gt (4 * k + 1)) a b c d ∧ (a < M → b < M → c < M → d < M → t * v a b c d = t * id v a b c d) -/ simp⟩
  have a4 : A id fun v a b c d => v c d b a := ⟨-t,by simp,fun a b c d => by simp +contextual only [q c d a b,y.q c d a b,neg_mul,mul_neg,f a b c d,y.f a b c d,s]; /-> a b c d : ℕ  ⊢ v c d b a + -(t * gt (4 * k) a b c d) = v c d b a + -(t * id (gt (4 * k)) a b c d) ∧ -(t * gt (4 * k + 1) a b c d) = -(t * id (gt (4 * k + 1)) a b c d) ∧ (a < M → b < M → c < M → d < M → - -(t * v a b c d) = t * id v a b c d) -/ simp⟩
  have b1 : A ρ ρ := ⟨t,by simp [ρ]⟩
  have b2 : A ρ fun v a b c d => v a c d b := ⟨-t,by simp,fun a b c d => by simp +contextual [ρ,q a c b d,y.q a c b d]⟩
  have b3 : A ρ fun v a b c d => v c a b d := ⟨-t,by simp,fun a b c d => by simp +contextual [ρ,p a c b d,y.p a c b d]⟩
  have b4 : A ρ fun v a b c d => v c a d b := ⟨t,by simp,fun a b c d => by simp +contextual only [ρ,p a c d b,y.p a c d b,neg_mul,q a c b d,y.q a c b d]; /-> a b c d : ℕ  ⊢ v c a d b + - -(t * gt (4 * k) a c b d) = v c a d b + t * gt (4 * k) a c b d ∧ - -(t * gt (4 * k + 1) a c b d) = t * gt (4 * k + 1) a c b d ∧ (a < M → b < M → c < M → d < M → t * - -v a c b d = t * v a c b d) -/ simp⟩
  have r : ip M v (r2 k) = 2*ip M v (Fo k)+nu k*ip M v (gt (4*k))+alp k*ip M v (gt (4*k+1))+2*ip M v (Uo k 0)+4*ip M (ρ v) (Uo k 1) := by
    rw [ip.eq_1 M (ρ v),s23]; s4e; rw [Numerics.r2,r1_eq _ _ _ _ ‹_›]; simp only [Uo,go,sw,ρ,if_true,one_ne_zero,if_false]; /-> a✝³ : a✝⁴ < M;  a✝² : b✝ < M;  a✝¹ : c✝ < M;  a✝ : d✝ < M  ⊢ (long) -/ split_ifs <;> ring
  have g : Gm k v ≤ s4 (M+1) fun a b c d => (gv k a+gv k b+gv k c+gv k d)*v a b c d^2 := by
    have G (a) : 0 ≤ gv k a := by unfold gv; split_ifs with l; exact ((F13 H k hk).1 a l).2.le; /-> l : ¬a < M  ⊢ 0 ≤ 0 -/ rfl
    refine le_of_eq_of_le (s4c fun a p b q c r d s => by simp only [gv,p,q,r,s,if_true]; ring) (s4le M.le_succ fun a b c d => mul_nonneg (by linarith [G a,G b,G c,G d]) (sq_nonneg _))
  have d2 (D) : dw D (fun a b c d => v b a c d) = _ := s12 _ _
  --> d2 : ∀ (D : T2), (dw D fun a b c d => v b a c d) = s4 (M + 1) fun a b c d => D b a * (fun a b c d => v b a c d) b a c d ^ 2
  have d3 (D) : dw D (fun a b c d => v c d a b) = _ := sfl _ _
  --> d3 : ∀ (D : T2), (dw D fun a b c d => v c d a b) = s4 (M + 1) fun a b c d => D c d * (fun a b c d => v c d a b) c d a b ^ 2
  have d4 (D) : dw D (fun a b c d => v c d b a) = _ := (s12 _ _).trans (sfl _ _)
  --> d4 : ∀ (D : T2), (dw D fun a b c d => v c d b a) = s4 (M + 1) fun a b c d => D d c * (fun a b c d => v c d b a) d c a b ^ 2
  have d5 (D) : dw D (fun a b c d => v a c b d) = _ := s23 _ _
  --> d5 : ∀ (D : T2), (dw D fun a b c d => v a c b d) = s4 (M + 1) fun a b c d => D a c * (fun a b c d => v a c b d) a c b d ^ 2
  have d6 (D) : dw D (fun a b c d => v a c d b) = _ := (s23 _ _).trans (s34 _ _)
  --> d6 : ∀ (D : T2), (dw D fun a b c d => v a c d b) = s4 (M + 1) fun a b c d => D a d * (fun a b c d => v a c d b) a d b c ^ 2
  have d7 (D) : dw D (fun a b c d => v c a b d) = _ := (s23 _ _).trans (s12 _ _)
  --> d7 : ∀ (D : T2), (dw D fun a b c d => v c a b d) = s4 (M + 1) fun a b c d => D b c * (fun a b c d => v c a b d) b c a d ^ 2
  have d8 (D) : dw D (fun a b c d => v c a d b) = _ := ((s23 _ _).trans (s12 _ _)).trans (s34 _ _)
  --> d8 : ∀ (D : T2), (dw D fun a b c d => v c a d b) = s4 (M + 1) fun a b c d => D b d * (fun a b c d => v c a d b) b d a c ^ 2
  have T := add_le_add (add_le_add (add_le_add (slot1 H hk a1) (slot1 H hk a2)) (add_le_add (slot1 H hk a3) (slot1 H hk a4))) (add_le_add (add_le_add (slot2 H hk hW 0 a1) (slot2 H hk hW 0 a3)) (add_le_add (add_le_add (slot2 H hk hW 1 b1) (slot2 H hk hW 1 b2)) (add_le_add (slot2 H hk hW 1 b3) (slot2 H hk hW 1 b4))))
  rw [r]; simp only [Tot,KS,k0,ez,B1,B2,id,ρ,d2,d3,d4,d5,d6,d7,d8,add_zero] at T ⊢
  simp only [dw,add_mul (Dv _ _),add_mul (gv _ _),add_mul (gv _ _+_),add_mul (gv _ _+_+_),div_eq_inv_mul,mul_assoc (3⁻¹:ℝ),←s4m,←s4a] at T g
  --> g : Gm k v ≤ (((s4 (M + 1) fun a b c d => gv k a * v a b c d ^ 2) + s4 (M + 1) fun a b c d => gv k b * v a b c d ^ 2) + s4 (M + 1) fun a b c d => gv k c * v a b c d ^ 2) + s4 (M + 1) fun a b c d => gv k d * v a b c d ^ 2
  --> ⊢ (long)
  linarith
lemma SyS {s v} (y : Sy M s v) : Sy S s v := by
  have := (F3 H).1
  --> this : S ≤ M
  exact ⟨fun _ _ _ _ _ _ => y.p _ _ _ _ (by omega) (by omega),fun _ _ _ _ _ _ => y.q _ _ _ _ (by omega) (by omega),fun _ _ _ _ _ _ _ _ => y.f _ _ _ _ (by omega) (by omega) (by omega) (by omega)⟩
lemma finT {W v} (hW : GW W) (y : Sy M (-1) v) : 0 ≤ Tot 2 W v (fun _ _ _ _ => 0)+om 2*ip (M+1) v v := by
  have k : 2<3 := by simp
  have a := tot_ge H k hW y (.inl rfl); have b := sec4 H k (SyS H y); have c := sect H k (SyS H y) ((F3 H).1.trans M.le_succ)
  --> a : KS 2 (M + 1) v - om 2 * ip (M + 1) v v + Gm 2 v + 2 * 0 * (ip M v (r2 2) - nu 2 * ip M v (gt (4 * 2)) - alp 2 * ip M v (gt (4 * 2 + 1))) + 0 ^ 2 * (k0 2 - ((-9.68 - Eu - alp 2) * dt (4 * 2) (4 * 2) + 2 * alp 2 * dt (4 * 2) (4 * 2 + 1) + (9.68 + Eu - alp 2) * dt (4 * 2 + 1) (4 * 2 + 1))) ≤ Tot 2 W (fun a b c d => v a b c d + 0 * gt (4 * 2) a b c d) fun a b c d => 0 * gt (4 * 2 + 1) a b c d
  --> b : 0 ≤ KS 2 S v + if 2 = 2 then 0 else Cl 2 * ip S v (gt (4 * 2)) ^ 2;  c : KS 2 S v ≤ KS 2 M.succ v
  have G {a} (h) := ((F13 H 2 k).1 a (mem_range.1 h)).2
  --> G : ∀ {a : ℕ}, a ∈ range M → 0 < gm 2 a
  have : 0 ≤ Gm 2 v := by
    simp only [Gm,ip,s4]; refine sum_nonneg fun _ a => sum_nonneg fun _ b => sum_nonneg fun _ c => sum_nonneg fun _ d => ?_
    --> x✝³ : ℕ;  a : x✝³ ∈ range M;  x✝² : ℕ;  b : x✝² ∈ range M;  x✝¹ : ℕ;  c : x✝¹ ∈ range M;  x✝ : ℕ
    --> d : x✝ ∈ range M
    --> ⊢ 0 ≤ v x✝³ x✝² x✝¹ x✝ * ((gm 2 x✝³ + gm 2 x✝² + gm 2 x✝¹ + gm 2 x✝) * v x✝³ x✝² x✝¹ x✝)
    rw [mul_left_comm]; /-> ⊢ 0 ≤ (gm 2 x✝³ + gm 2 x✝² + gm 2 x✝¹ + gm 2 x✝) * (v x✝³ x✝² x✝¹ x✝ * v x✝³ x✝² x✝¹ x✝) -/ exact mul_nonneg (by linarith [G a,G b,G c,G d]) (mul_self_nonneg _)
  simp at a b; /-> a : KS 2 (M + 1) v - om 2 * ip (M + 1) v v + Gm 2 v ≤ Tot 2 W (fun a b c d => v a b c d) fun a b c d => 0;  b : 0 ≤ KS 2 S v -/ linarith
lemma finS {k W Y Z t} (hk : k<2) (hW : GW W) (y : Sy M 1 Y) (hZ : Z = fun a b c d => t*gt (4*k+1) a b c d) (hl : ip M Y (gt (4*k)) = t*dt (4*k) (4*k)) :
    0 ≤ Tot k W Y Z+(-9.68-Eu-alp k)*ip (M+1) Y Y+2*alp k*ip (M+1) Y Z+(9.68+Eu-alp k)*ip (M+1) Z Z ∧ ip (M+1) Z Z ≤ ip (M+1) Y Y := by
  have k3 : k<3 := by omega
  have s1 : sg k=1 := if_neg hk.ne
  have G := ysy H (s:=4*k) (by omega)
  --> G : ∀ (a b c d : ℕ), gt (4 * k) b a c d = -gt (4 * k) a b c d ∧ gt (4 * k) a b d c = -gt (4 * k) a b c d ∧ gt (4 * k) c d a b = gt (4 * k) a b c d
  obtain ⟨v,w,hY⟩ : ∃ v, Sy M 1 v ∧ Y = fun a b c d => v a b c d+t*gt (4*k) a b c d := ⟨fun a b c d => Y a b c d-t*gt (4*k) a b c d,
    ⟨fun a b c d p q => by rw [y.p a b c d p q,(G a b c d).1]; ring,fun a b c d p q => by rw [y.q a b c d p q,(G a b c d).2.1]; ring,fun a b c d p q r s => by rw [y.f a b c d p q r s,(G a b c d).2.2]; ring⟩,by simp⟩
  have o : ip M v (gt (4*k)) = 0 := by rw [←sub_eq_zero.2 hl,dt_eq,hY]; s4e; /-> a✝³ : a✝⁴ < M;  a✝² : b✝ < M;  a✝¹ : c✝ < M;  a✝ : d✝ < M  ⊢ v a✝⁴ b✝ c✝ d✝ * gt (4 * k) a✝⁴ b✝ c✝ d✝ = (v a✝⁴ b✝ c✝ d✝ + t * gt (4 * k) a✝⁴ b✝ c✝ d✝) * gt (4 * k) a✝⁴ b✝ c✝ d✝ - t * (gt (4 * k) a✝⁴ b✝ c✝ d✝ * gt (4 * k) a✝⁴ b✝ c✝ d✝) -/ ring
  have a := tot_ge H (t:=t) k3 hW (s1 ▸ w) (.inr hk); have b := sec4 H k3 (s1 ▸ SyS H w); have SN := (F3 H).1.trans (M.le_add_right 1)
  --> a : KS k (M + 1) v - om k * ip (M + 1) v v + Gm k v + 2 * t * (ip M v (r2 k) - nu k * ip M v (gt (4 * k)) - alp k * ip M v (gt (4 * k + 1))) + t ^ 2 * (k0 k - ((-9.68 - Eu - alp k) * dt (4 * k) (4 * k) + 2 * alp k * dt (4 * k) (4 * k + 1) + (9.68 + Eu - alp k) * dt (4 * k + 1) (4 * k + 1))) ≤ Tot k W (fun a b c d => v a b c d + t * gt (4 * k) a b c d) fun a b c d => t * gt (4 * k + 1) a b c d
  --> b : 0 ≤ KS k S v + if k = 2 then 0 else Cl k * ip S v (gt (4 * k)) ^ 2;  SN : S ≤ M + 1
  have c := sect H k3 (SyS H w) SN
  --> c : KS k S v ≤ KS k (M + 1) v
  have e1 : ip (M+1) Y Y = ip (M+1) v v+2*t*ip M v (gt (4*k))+t^2*dt (4*k) (4*k) := by simp only [dt_eq,←ipN,hY]; s4e; /-> a✝³ : a✝⁴ < M + 1;  a✝² : b✝ < M + 1;  a✝¹ : c✝ < M + 1;  a✝ : d✝ < M + 1  ⊢ (v a✝⁴ b✝ c✝ d✝ + t * gt (4 * k) a✝⁴ b✝ c✝ d✝) * (v a✝⁴ b✝ c✝ d✝ + t * gt (4 * k) a✝⁴ b✝ c✝ d✝) = v a✝⁴ b✝ c✝ d✝ * v a✝⁴ b✝ c✝ d✝ + 2 * t * (v a✝⁴ b✝ c✝ d✝ * gt (4 * k) a✝⁴ b✝ c✝ d✝) + t ^ 2 * (gt (4 * k) a✝⁴ b✝ c✝ d✝ * gt (4 * k) a✝⁴ b✝ c✝ d✝) -/ ring
  have e2 : ip (M+1) Y Z = t*ip M v (gt (4*k+1))+t^2*dt (4*k) (4*k+1) := by simp only [dt_eq,←ipN,hY,hZ]; s4e; /-> a✝³ : a✝⁴ < M + 1;  a✝² : b✝ < M + 1;  a✝¹ : c✝ < M + 1;  a✝ : d✝ < M + 1  ⊢ (v a✝⁴ b✝ c✝ d✝ + t * gt (4 * k) a✝⁴ b✝ c✝ d✝) * (t * gt (4 * k + 1) a✝⁴ b✝ c✝ d✝) = t * (v a✝⁴ b✝ c✝ d✝ * gt (4 * k + 1) a✝⁴ b✝ c✝ d✝) + t ^ 2 * (gt (4 * k) a✝⁴ b✝ c✝ d✝ * gt (4 * k + 1) a✝⁴ b✝ c✝ d✝) -/ ring
  have e3 : ip (M+1) Z Z = t^2*dt (4*k+1) (4*k+1) := by simp only [dt_eq,←ipN,hZ]; s4e; /-> a✝³ : a✝⁴ < M + 1;  a✝² : b✝ < M + 1;  a✝¹ : c✝ < M + 1;  a✝ : d✝ < M + 1  ⊢ t * gt (4 * k + 1) a✝⁴ b✝ c✝ d✝ * (t * gt (4 * k + 1) a✝⁴ b✝ c✝ d✝) = t ^ 2 * (gt (4 * k + 1) a✝⁴ b✝ c✝ d✝ * gt (4 * k + 1) a✝⁴ b✝ c✝ d✝) -/ ring
  obtain ⟨c0,c1,c2,-,c3⟩ := F18 H k hk
  --> c0 : 0 ≤ Cl k;  c1 : om k + Cl k * (dt (4 * k) (4 * k) - ys k) ≤ -9.68 - Eu - alp k
  --> c2 : dt (4 * k + 1) (4 * k + 1) ≤ dt (4 * k) (4 * k);  c3 : rs k ≤ k0 k
  have cs : ip S v (gt (4*k))^2 ≤ (dt (4*k) (4*k)-ys k)*ip (M+1) v v := by
    have := discrim_le_zero (a:=dt (4*k) (4*k)-ys k) (b:=-2*ip S v (gt (4*k))) (c:=ip (M+1) v v) fun x => by
      --> x : ℝ  ⊢ 0 ≤ (dt (4 * k) (4 * k) - ys k) * (x * x) + -2 * ip S v (gt (4 * k)) * x + ip (M + 1) v v
      have e (n) : s4 n (fun a b c d => (v a b c d+x*gt (4*k) a b c d)^2) = ip n v v+2*x*ip n v (gt (4*k))+x^2*ip n (gt (4*k)) (gt (4*k)) := by s4e; /-> a✝³ : a✝⁴ < n;  a✝² : b✝ < n;  a✝¹ : c✝ < n;  a✝ : d✝ < n  ⊢ (v a✝⁴ b✝ c✝ d✝ + x * gt (4 * k) a✝⁴ b✝ c✝ d✝) ^ 2 = v a✝⁴ b✝ c✝ d✝ * v a✝⁴ b✝ c✝ d✝ + 2 * x * (v a✝⁴ b✝ c✝ d✝ * gt (4 * k) a✝⁴ b✝ c✝ d✝) + x ^ 2 * (gt (4 * k) a✝⁴ b✝ c✝ d✝ * gt (4 * k) a✝⁴ b✝ c✝ d✝) -/ ring
      have := s4le SN fun a b c d => sq_nonneg (v a b c d+x*gt (4*k) a b c d)
      --> this : (s4 S fun a b c d => (v a b c d + x * gt (4 * k) a b c d) ^ 2) ≤ s4 (M + 1) fun a b c d => (v a b c d + x * gt (4 * k) a b c d) ^ 2
      rw [e,e,ipN,ipN,o,←dt_eq] at this
      --> this : ip S v v + 2 * x * ip S v (gt (4 * k)) + x ^ 2 * ip S (gt (4 * k)) (gt (4 * k)) ≤ ip (M + 1) v v + 2 * x * 0 + x ^ 2 * dt (4 * k) (4 * k)
      rw [show ys k=ip S (gt (4*k)) (gt (4*k)) by simp only [ys,ip,s4,sq]]; /-> ⊢ 0 ≤ (dt (4 * k) (4 * k) - ip S (gt (4 * k)) (gt (4 * k))) * (x * x) + -2 * ip S v (gt (4 * k)) * x + ip (M + 1) v v -/ linarith [ipp S v]
    --> this : discrim (dt (4 * k) (4 * k) - ys k) (-2 * ip S v (gt (4 * k))) (ip (M + 1) v v) ≤ 0
    rw [discrim] at this; /-> this : (-2 * ip S v (gt (4 * k))) ^ 2 - 4 * (dt (4 * k) (4 * k) - ys k) * ip (M + 1) v v ≤ 0 -/ linarith
  rw [←hY,←hZ,o] at a; rw [if_neg hk.ne] at b; rw [e1,e2,e3,o]
  --> a : … + 2 * t * (ip M v (r2 k) - nu k * 0 - alp k * ip M v (gt (4 * k + 1))) + … ≤ Tot k W Y Z
  --> b : 0 ≤ KS k S v + Cl k * ip S v (gt (4 * k)) ^ 2
  --> ⊢ 0 ≤ Tot k W Y Z + (-9.68 - Eu - alp k) * (ip (M + 1) v v + 2 * t * 0 + t ^ 2 * dt (4 * k) (4 * k)) + 2 * alp k * (t * ip M v (gt (4 * k + 1)) + t ^ 2 * dt (4 * k) (4 * k + 1)) + (9.68 + Eu - alp k) * (t ^ 2 * dt (4 * k + 1) (4 * k + 1)) ∧ t ^ 2 * dt (4 * k + 1) (4 * k + 1) ≤ ip (M + 1) v v + 2 * t * 0 + t ^ 2 * dt (4 * k) (4 * k)
  have := ipp (M+1) v
  --> this : 0 ≤ ip (M + 1) v v
  exact ⟨by linarith [resid H k3 w t,mul_le_mul_of_nonneg_left cs c0,mul_le_mul_of_nonneg_left c1 this,mul_le_mul_of_nonneg_left c3 (sq_nonneg t)],by nlinarith [sq_nonneg t]⟩
lemma finU (W) (t : ℝ) : Tot 2 W (fun _ _ _ _ => 0) (fun a b c d => t*gt 9 a b c d) = t^2*ez 2 9 := by
  have G := ysy H (s:=9) (by simp)
  --> G : ∀ (a b c d : ℕ), gt 9 b a c d = -gt 9 a b c d ∧ gt 9 a b d c = -gt 9 a b c d ∧ gt 9 c d a b = gt 9 a b c d
  have O (Z : T4) (e : ℝ) (h : ∀ a b c d, Z a b c d=e*gt 9 a b c d) : O1 2 (fun _ _ _ _ => 0) Z = e^2*ob 2 1 1 9 9 := by
    simp [O1,QQ,qf,h,ob_eq,sum_range_succ,mul_sum]; sc; /-> i✝⁴ : ℕ;  a✝⁴ : i✝⁴ ∈ range M;  i✝³ : ℕ;  a✝³ : i✝³ ∈ range M;  i✝² : ℕ;  a✝² : i✝² ∈ range M;  i✝¹ : ℕ;  a✝¹ : i✝¹ ∈ range M;  i✝ : ℕ;  a✝ : i✝ ∈ range M  ⊢ e * gt 9 i✝¹ i✝⁴ i✝³ i✝² * Qg 2 1 1 i✝¹ i✝ * (e * gt 9 i✝ i✝⁴ i✝³ i✝²) = e ^ 2 * (gt 9 i✝¹ i✝⁴ i✝³ i✝² * Qg 2 1 1 i✝¹ i✝ * gt 9 i✝ i✝⁴ i✝³ i✝²) -/ ring
  --> O : ∀ (Z : T4) (e : ℝ), (∀ (a b c d : ℕ), Z a b c d = e * gt 9 a b c d) → O1 2 (fun x x_1 x_2 x_3 => 0) Z = e ^ 2 * ob 2 1 1 9 9
  have P (Z : T4) (e : ℝ) (o) (h : ∀ a b c d, Z a b c d=e*go 9 o a b c d) : P2 W (fun _ _ _ _ => 0) Z = -(e^2*tb 0 9 o) := by
    simp [P2,q2,s4,h,tb_eq,sum_range_succ,mul_sum,KK]; sc; /-> a✝⁵ : i✝⁵ ∈ range M;  a✝⁴ : i✝⁴ ∈ range M;  a✝³ : i✝³ ∈ range M;  a✝² : i✝² ∈ range M;  a✝¹ : i✝¹ ∈ range M;  a✝ : i✝ ∈ range M  ⊢ e * go 9 o i✝³ i✝² i✝⁵ i✝⁴ * ER 0 i✝³ i✝² i✝¹ i✝ * (e * go 9 o i✝¹ i✝ i✝⁵ i✝⁴) = e ^ 2 * (go 9 o i✝³ i✝² i✝⁵ i✝⁴ * ER 0 i✝³ i✝² i✝¹ i✝ * go 9 o i✝¹ i✝ i✝⁵ i✝⁴) -/ ring
  --> P : ∀ (Z : T4) (e : ℝ) (o : ℕ), (∀ (a b c d : ℕ), Z a b c d = e * go 9 o a b c d) → P2 W (fun x x_1 x_2 x_3 => 0) Z = -(e ^ 2 * tb 0 9 o)
  rw [Tot,O _ t fun _ _ _ _ => rfl,O (fun a b c d => t*gt 9 b a c d) (-t) fun a b c d => by simp [(G a b c d).1],O (fun a b c d => t*gt 9 c d a b) t fun a b c d => by simp [(G a b c d).2.2],O _ (-t) fun a b c d => ?_,
    P (fun a b c d => t*gt 9 a b c d) t 0 fun _ _ _ _ => rfl,P _ t 0 fun a b c d => ?_,P (fun a b c d => t*gt 9 a c b d) t 1 fun _ _ _ _ => rfl,P _ (-t) 1 fun a b c d => ?_,P _ (-t) 1 fun a b c d => ?_,P _ t 1 fun a b c d => ?_,ez]
  --> ⊢ t ^ 2 * ob 2 1 1 9 9 + (-t) ^ 2 * ob 2 1 1 9 9 + t ^ 2 * ob 2 1 1 9 9 + (-t) ^ 2 * ob 2 1 1 9 9 + -(t ^ 2 * tb 0 9 0) + -(t ^ 2 * tb 0 9 0) + -(t ^ 2 * tb 0 9 1) + -((-t) ^ 2 * tb 0 9 1) + -((-t) ^ 2 * tb 0 9 1) + -(t ^ 2 * tb 0 9 1) = t ^ 2 * (4 * ob 2 1 1 9 9 - 2 * tb 0 9 0 - 4 * tb 0 9 1)
  · ring
  --> a b c d : ℕ  ⊢ t * gt 9 c a d b = t * go 9 1 a b c d
  all_goals (try simp only [go,sw,if_true,if_false,one_ne_zero]); simp [(G a c d b).1,(G a c b d).1,(G a c b d).2.1,(G c d a b).2.1,(G a b c d).2.2]
end
section
open Numerics
abbrev Cf := Fin 4 → Space
def HI (f : Cf → ℝ) (r : ℝ) := Integrable f ∧ ∫ x, f x = r
section
variable {f g : Cf → ℝ} {r s : ℝ}
lemma HI.add (h : HI f r) (k : HI g s) : HI (fun x => f x+g x) (r+s) := ⟨h.1.add k.1,by rw [integral_add h.1 k.1,h.2,k.2]⟩
lemma HI.sub (h : HI f r) (k : HI g s) : HI (fun x => f x-g x) (r-s) := ⟨h.1.sub k.1,by rw [integral_sub h.1 k.1,h.2,k.2]⟩
lemma HI.cm (h : HI f r) (c) : HI (fun x => c*f x) (c*r) := ⟨h.1.const_mul c,by rw [integral_const_mul,h.2]⟩
lemma HI.sum {ι : Type} (t : Finset ι) {f : ι → Cf → ℝ} {r : ι → ℝ} (h : ∀ i, HI (f i) (r i)) : HI (fun x => ∑ i ∈ t, f i x) (∑ i ∈ t, r i) :=
  ⟨integrable_finset_sum _ fun i _ => (h i).1,by rw [integral_finset_sum _ fun i _ => (h i).1]; /-> ⊢ ∑ i ∈ t, ∫ (a : Cf), f i a = ∑ i ∈ t, r i -/ exact scg fun i _ => (h i).2⟩
lemma HI.to (h : HI f r) (a : ∀ x, g x = f x) (b : s=r) : HI g s := by rwa [funext a,b]
lemma HI.le (h : HI f r) (k : HI g s) (l : ∀ x, f x ≤ g x) : r ≤ s := by rw [←h.2,←k.2]; /-> ⊢ ∫ (x : Cf), f x ≤ ∫ (x : Cf), g x -/ exact integral_mono h.1 k.1 l
lemma HI.eq (h : HI f r) (k : HI g s) (l : ∀ x, f x = g x) : r = s := (h.to (g:=g) (fun x => (l x).symm) rfl).2.symm.trans k.2
def LI (f : Cf → ℝ) (r : ℝ) := ∃ s, HI f s ∧ s ≤ r
lemma LI.add (h : LI f r) (k : LI g s) : LI (fun x => f x+g x) (r+s) := by
  obtain ⟨_,a,b⟩ := h; obtain ⟨_,c,d⟩ := k; /-> a : HI f w✝¹;  b : w✝¹ ≤ r;  c : HI g w✝;  d : w✝ ≤ s -/ exact ⟨_,a.add c,add_le_add b d⟩
lemma HI.li (h : HI f r) : LI f r := ⟨_,h,le_rfl⟩
lemma LI.pos (h : LI f r) (k : ∀ x, 0 ≤ f x) : 0 ≤ r := by obtain ⟨_,a,b⟩ := h; /-> a : HI f w✝;  b : w✝ ≤ r -/ exact ((integral_nonneg k).trans_eq a.2).trans b
end
def ins (i : Fin 4) : Space×(Fin 3 → Space) ≃ᵐ Cf := (MeasurableEquiv.piFinSuccAbove (fun _ => Space) i).symm
lemma insm (i) : MeasurePreserving (ins i) (volume.prod volume) volume := (volume_preserving_piFinSuccAbove (fun _ => Space) i).symm
lemma insv (i x) : ins i x = i.insertNth x.1 x.2 := rfl
lemma dins {f} (h : Dec f) (i) : Dec fun x => f (ins i x) := h.comp (u:=fun x => ins i x) (by simp only [insv]; fun_prop) 0 fun x => by
  --> ⊢ ‖x‖ ≤ ‖(ins i) x‖ + 0
  rw [add_zero,Prod.norm_def]; refine max_le ?_ ((pi_norm_le_iff_of_nonneg (norm_nonneg _)).2 fun j => ?_)
  --> ⊢ ‖x.1‖ ≤ ‖(ins i) x‖
  · simpa [insv] using norm_le_pi_norm (ins i x) i
  --> j : Fin 3  ⊢ ‖x.2 j‖ ≤ ‖(ins i) x‖
  · simpa [insv] using norm_le_pi_norm (ins i x) (i.succAbove j)
lemma wtn (i : Fin 4) (a : Space) {k} (h : k ≤ 2) : Wt fun x : Cf => (‖x i-a‖^k)⁻¹ := fun f d => by
  --> ⊢ Integrable (fun x => (fun x => (‖x i - a‖ ^ k)⁻¹) x * f x) volume
  rw [←(insm i).integrable_comp_emb (ins i).measurableEmbedding]
  --> ⊢ Integrable ((fun x => (fun x => (‖x i - a‖ ^ k)⁻¹) x * f x) ∘ ⇑(ins i)) (volume.prod volume)
  exact (wtp (L:=fun _ => a) continuous_const ‖a‖ (by simp) h _ (dins d i)).congr (.of_forall fun x => by simp [insv])
lemma wte (i j : Fin 4) : Wt fun x : Cf => ‖x i-x j‖⁻¹ := fun f d => by
  --> ⊢ Integrable (fun x => (fun x => ‖x i - x j‖⁻¹) x * f x) volume
  by_cases h : j=i; /-> h : j = i -/ simp [h]
  --> h : ¬j = i
  obtain ⟨j,rfl⟩ := Fin.exists_succAbove_eq h
  --> j : Fin 3;  h : ¬i.succAbove j = i
  --> ⊢ Integrable (fun x => (fun x => ‖x i - x (i.succAbove j)‖⁻¹) x * f x) volume
  rw [←(insm i).integrable_comp_emb (ins i).measurableEmbedding]
  --> ⊢ Integrable ((fun x => (fun x => ‖x i - x (i.succAbove j)‖⁻¹) x * f x) ∘ ⇑(ins i)) (volume.prod volume)
  exact (wtp (continuous_apply j) 0 (by simp [norm_le_pi_norm]) one_le_two _ (dins d i)).congr (.of_forall fun x => by simp [insv])
lemma Dec.part {f : Cf×Space → ℝ} (h : Dec f) : Dec fun x => ∫ t, f (x,t) := by
  obtain ⟨h,C,c,hC,hc,K⟩ := h
  --> h : Continuous f;  C c : ℝ;  hC : 0 ≤ C;  hc : 0 < c
  --> K : ∀ (x : Cf × Space), |f x| ≤ C * rexp (-c * ‖x‖)
  have I := (Dec.ex (E:=Space) (half_pos hc)).int.const_mul C
  --> I : Integrable (fun x => C * rexp (-(c / 2) * ‖x‖)) volume
  have B (x t) : ‖f (x,t)‖ ≤ C*exp (-(c/2)*‖t‖)*exp (-(c/2)*‖x‖) := by
    grw [norm_eq_abs,K,mul_assoc,←exp_add]; gcongr; /-> ⊢ -c * ‖(x, t)‖ ≤ -(c / 2) * ‖t‖ + -(c / 2) * ‖x‖ -/ nlinarith [norm_fst_le (x,t),norm_snd_le (x,t)]
  exact ⟨continuous_of_dominated (fun x => (by fun_prop : Continuous _).aestronglyMeasurable) (fun x => .of_forall fun t => (B x t).trans (mul_le_of_le_one_right (by positivity) (by simp; positivity))) I (.of_forall fun t => by fun_prop),
    ∫ t : Space, C*exp (-(c/2)*‖t‖),c/2,by positivity,by positivity,fun x => (norm_integral_le_of_norm_le (I.mul_const _) (.of_forall (B x))).trans_eq (integral_mul_const _ _)⟩
lemma nup (x : Cf) (i t) : ‖t‖ ≤ ‖update x i t‖ := by simpa using norm_le_pi_norm (update x i t) i
lemma Dec.sl {u : Cf → ℝ} (h : Dec u) (i x) : Dec fun t => u (update x i t) := h.comp (by fun_prop) 0 (by simp [nup])
def sl (i : Fin 4) (x : Cf) (u : DS Cf) : DS Space := ⟨_,(dd u).sl i x⟩
def mm (i : Fin 4) (x : Cf) (a : ℕ) (u : DS Cf) := W0 (io (pp a)) (sl i x u)
lemma mm_eq (i x a u) : mm i x a u = ∫ t, (pp a).1 t*u.1 (update x i t) := W0_eq _ _
lemma mm_u (i x t a u) : mm i (update x i t) a u = mm i x a u := by simp [mm_eq]
def TT (i : Fin 4) (b a : ℕ) : Module.End ℝ (DS Cf) := ⟨⟨fun u => ⟨fun x => (pp b).1 (x i)*mm i x a u,by
  --> ⊢ (fun x => ↑(pp b) (x i) * mm i x a u) ∈ DS Cf
  have := ((nn (pp a)).2.1.two ((nn (pp b)).2.1.two (dd u) (G:=Cf×Space) (u:=fun x => x.1 i) (v:=fun x => update x.1 i x.2) (by fun_prop) (by fun_prop) fun x => by
    --> x : Cf × Space  ⊢ ‖x‖ ≤ ‖x.1 i‖ + ‖update x.1 i x.2‖
    refine max_le ((pi_norm_le_iff_of_nonneg (by positivity)).2 fun j => ?_) (le_add_of_nonneg_of_le (norm_nonneg _) (nup _ _ _))
    --> j : Fin 4  ⊢ ‖x.1 j‖ ≤ ‖x.1 i‖ + ‖update x.1 i x.2‖
    by_cases e : j=i; /-> e : j = i -/ simp [e]
    --> e : ¬j = i
    exact le_add_of_nonneg_of_le (norm_nonneg _) (by simpa [e] using norm_le_pi_norm (update x.1 i x.2) j)) continuous_snd continuous_id (by simp)).part
  --> this : Dec fun x => ∫ (t : Space), ↑(pp a) (x, t).2 * (↑(pp b) ((id (x, t)).1 i) * ↑u (update (id (x, t)).1 i (id (x, t)).2))
  show Dec _; /-> ⊢ Dec fun x => ↑(pp b) (x i) * mm i x a u -/ simpa only [mm_eq,←integral_const_mul,id,mul_left_comm] using this⟩,
  fun u v => by ext x; simp [mm,show sl i x (u+v)=sl i x u+sl i x v from rfl]; ring⟩,fun c u => by ext x; simp [mm,show sl i x (c•u)=c•sl i x u from rfl]; /-> x : Cf  ⊢ ↑(pp b) (x i) * (c * (W0 (io (pp a))) (sl i x u)) = c * (↑(pp b) (x i) * (W0 (io (pp a))) (sl i x u)) -/ ring⟩
lemma TT_v (i b a u x) : (TT i b a u).1 x = (pp b).1 (x i)*mm i x a u := rfl
def Ee (i : Fin 4) (a : ℕ) := if a<M then TT i 0 a else 1-∑ b ∈ range M, TT i b b
lemma Ee_r {a} (h : a<M) (i) : Ee i a = TT i 0 a := if_pos h
lemma Ee_M (i u) : Ee i M u = u-∑ b ∈ range M, TT i b b u := by simp [Ee]
lemma sl_M (i x u) : sl i x (Ee i M u) = sl i x u-lc' M (mm i x · u) (fun a => io (pp a)) := by ext; /-> x✝ : Space  ⊢ ↑(sl i x ((Ee i M) u)) x✝ = ↑(sl i x u - lc' M (fun x_1 => mm i x x_1 u) fun a => io (pp a)) x✝ -/ simp [sl,Ee_M,lc',TT_v,mm_u,mul_comm]
def slp {i j : Fin 4} (h : i≠j) (x : Cf) (u : DS Cf) : DS (Space×Space) := ⟨fun t => u.1 (update (update x i t.1) j t.2),(dd u).comp (by fun_prop) 0 fun t => by
  --> ⊢ ‖t‖ ≤ ‖update (update x i t.1) j t.2‖ + 0
  rw [add_zero]; /-> ⊢ ‖t‖ ≤ ‖update (update x i t.1) j t.2‖ -/ exact max_le (by rw [update_comm h]; exact nup _ _ _) (nup _ _ _)⟩
def U0 := wB (wt1 (E:=Space×Space))
def tp (p : ℕ×ℕ) := tn (pp p.1) (pp p.2)
lemma TT2 {i j} (h : i≠j) (a b c d u x) : (TT i c a (TT j d b u)).1 x = (pp c).1 (x i)*(pp d).1 (x j)*U0 (tp (a,b)) (slp h x u) := by
  rw [U0,wB_eq,Measure.volume_eq_prod,integral_prod _ (by exact wt1.i _ _)]
  --> ⊢ ↑((TT i c a) ((TT j d b) u)) x = ↑(pp c) (x i) * ↑(pp d) (x j) * ∫ (x_1 : Space) (y : Space), 1 * (↑(tp (a, b)) (x_1, y) * ↑(slp h x u) (x_1, y))
  simp only [TT_v,mm_eq,←integral_const_mul,update_of_ne h.symm,tp,tn_v,slp]; congr 1; ext; congr 1; ext; /-> x✝¹ x✝ : Space  ⊢ ↑(pp c) (x i) * (↑(pp a) x✝¹ * (↑(pp d) (x j) * (↑(pp b) x✝ * ↑u (update (update x i x✝¹) j x✝)))) = ↑(pp c) (x i) * ↑(pp d) (x j) * (1 * (↑(pp a) x✝¹ * ↑(pp b) x✝ * ↑u (update (update x i x✝¹) j x✝))) -/ ring
lemma U0s {i j} (h : i≠j) (a b x u) : U0 (tp (a,b)) (slp h x u) = U0 (tp (b,a)) (slp h.symm x u) := by
  simp only [U0,wB_eq,Measure.volume_eq_prod]; rw [←integral_prod_swap]; congr 1; ext; simp only [tp,tn_v,slp,update_comm h,Prod.swap]; /-> x✝ : Space × Space  ⊢ 1 * (↑(pp a) x✝.2 * ↑(pp b) x✝.1 * ↑u (update (update x j x✝.1) i x✝.2)) = 1 * (↑(pp b) x✝.1 * ↑(pp a) x✝.2 * ↑u (update (update x j x✝.1) i x✝.2)) -/ ring
lemma Ecm {i j} (h : j < i) (a b u) : Ee i a (Ee j b u) = Ee j b (Ee i a u) := by
  have t (a b c d) : Commute (TT i c a) (TT j d b) := by ext u x; simp only [Module.End.mul_apply]; rw [TT2 h.ne',TT2 h.ne,U0s]; /-> x : Cf  ⊢ ↑(pp c) (x i) * ↑(pp d) (x j) * (U0 (tp (b, a))) (slp ⋯ x u) = ↑(pp d) (x j) * ↑(pp c) (x i) * (U0 (tp (b, a))) (slp ⋯ x u) -/ ring
  have e {A i} (h : ∀ c a, Commute A (TT i c a)) (a) : Commute A (Ee i a) := by
    unfold Ee; split_ifs; exact h _ _; /-> h✝ : ¬a < M  ⊢ Commute A (1 - ∑ b ∈ range M, TT i b b) -/ exact (Commute.one_right A).sub_right (Commute.sum_right (range M) (fun b => TT i b b) A fun b _ => h b b)
  exact LinearMap.congr_fun (e (fun _ _ => (e (fun _ _ => (t _ _ _ _).symm) a).symm) b).eq u
def I0 := wB (wt1 (E:=Cf))
lemma hiw {w} (h : Wt w) (u v : DS Cf) : HI (fun x => w x*(u.1 x*v.1 x)) (wB h u v) := ⟨h.i u v,rfl⟩
lemma hi0 (u v : DS Cf) : HI (fun x => u.1 x*v.1 x) (I0 u v) := (hiw wt1 u v).to (by simp) rfl
def rho (t : Space) := (pp 0).1 t*(pp 0).1 t
lemma dvsl (u : NS Cf) (i x v) : dv v (fun t => u.1 (update x i t)) = fun t => dv (Pi.single i v) u.1 (update x i t) := by
  ext t; refine LD.dv ?_ ((nn u).df.comp ((contDiff_update (𝕜:=ℝ) 1 x i).differentiable (by simp)))
  --> t : Space  ⊢ LD v t (fun t => ↑u (update x i t)) (dv (Pi.single i v) (↑u) (update x i t))
  have e (s : ℝ) : update x i (t+s•v) = update x i t+s•(Pi.single i v : Cf) := by ext1 j; /-> j : Fin 4  ⊢ update x i (t + s • v) j = (update x i t + s • Pi.single i v) j -/ by_cases h : j=i <;> simp [h]
  simp only [LD,e]; /-> ⊢ HasDerivAt (fun t_1 => ↑u (update x i t + t_1 • Pi.single i v)) (dv (Pi.single i v) (↑u) (update x i t)) 0 -/ exact ld (nn u).df _ _
def sN (i : Fin 4) (x : Cf) (u : NS Cf) : NS Space := ⟨fun t => u.1 (update x i t),(nn u).1.comp (contDiff_update _ x i),(nn u).2.1.sl i x,fun v => by rw [dvsl]; /-> ⊢ Dec fun t => dv (Pi.single i v) (↑u) (update x i t) -/ exact ((nn u).2.2 _).sl i x⟩
abbrev MF := LinearMap.BilinForm ℝ (NS Cf)
def MI : MF := I0.compl₁₂ io io
def MA (i : Fin 4) : MF := (wB (wtn i (ce 0) le_rfl)).compl₁₂ io io
def M1 (i : Fin 4) : MF := (1/2:ℝ)•∑ k, I0.compl₁₂ (de (Pi.single i (ee k))) (de (Pi.single i (ee k)))+(2.42:ℝ)•MI-∑ a ∈ range 4, Zn a•(wB (wtn i (ce a) one_le_two)).compl₁₂ io io
def MV (i j : Fin 4) : MF := (wB (wte i j)).compl₁₂ io io
def MH : MF := ∑ i, M1 i+MV 0 1+MV 2 3+MV 0 2+MV 0 3+MV 1 2+MV 1 3-(9.68:ℝ)•MI
def MO : MF := ∑ i, MA i
def Y4 (i j k l : Fin 4) (u : DS Cf) (x : Cf) : T4 := fun a b c d => (Ee l d (Ee k c (Ee j b (Ee i a u)))).1 x
def YT (u : NS Cf) (x : Cf) : T4 := fun a b c d => (Ee 0 a (Ee 1 b (Ee 2 c (Ee 3 d (io u))))).1 x
lemma q2p (K x y) : q2 M K x y = ∑ p ∈ range M ×ˢ range M, ∑ q ∈ range M ×ˢ range M, x p.1 p.2*K p.1 p.2 q.1 q.2*y q.1 q.2 := by simp only [q2,s4,sum_product]
def tw (u : T2) := ∑ p ∈ range M ×ˢ range M, u p.1 p.2•tp p
def WV (W : T4) := ∀ f, q2 M W (fun a b => U0 (tp (a,b)) f) (fun a b => U0 (tp (a,b)) f) ≤ wB (wtK 0) f f
open Matrix in
lemma invq {ι : Type} [Fintype ι] [DecidableEq ι] (R : Matrix ι ι ℝ) (h : R.PosDef) : ∃ W : Matrix ι ι ℝ, ∀ z, (∀ u, 2*(u ⬝ᵥ z)-u ⬝ᵥ R*ᵥ u ≤ z ⬝ᵥ W*ᵥ z) ∧ ∃ u, z ⬝ᵥ W*ᵥ z = 2*(u ⬝ᵥ z)-u ⬝ᵥ R*ᵥ u := by
  refine ⟨R⁻¹,fun z => ?_⟩
  --> z : ι → ℝ
  --> ⊢ (∀ (u : ι → ℝ), 2 * u ⬝ᵥ z - u ⬝ᵥ R *ᵥ u ≤ z ⬝ᵥ R⁻¹ *ᵥ z) ∧ ∃ u, z ⬝ᵥ R⁻¹ *ᵥ z = 2 * u ⬝ᵥ z - u ⬝ᵥ R *ᵥ u
  have e : R*ᵥ(R⁻¹*ᵥ z) = z := by rw [mulVec_mulVec,mul_nonsing_inv _ h.det_pos.ne'.isUnit,one_mulVec]
  generalize R⁻¹*ᵥ z=w at *; rw [dotProduct_comm z]
  --> w : ι → ℝ;  e : R *ᵥ w = z
  --> ⊢ (∀ (u : ι → ℝ), 2 * u ⬝ᵥ z - u ⬝ᵥ R *ᵥ u ≤ w ⬝ᵥ z) ∧ ∃ u, w ⬝ᵥ z = 2 * u ⬝ᵥ z - u ⬝ᵥ R *ᵥ u
  refine ⟨fun u => ?_,w,by rw [e]; /-> ⊢ w ⬝ᵥ z = 2 * w ⬝ᵥ z - w ⬝ᵥ z -/ ring⟩
  --> u : ι → ℝ  ⊢ 2 * u ⬝ᵥ z - u ⬝ᵥ R *ᵥ u ≤ w ⬝ᵥ z
  have := h.posSemidef.dotProduct_mulVec_nonneg (u-w)
  --> this : 0 ≤ star (u - w) ⬝ᵥ R *ᵥ (u - w)
  have s : w ⬝ᵥ R*ᵥ u = u ⬝ᵥ z := by rw [dotProduct_mulVec,←mulVec_transpose,show Rᵀ=R from h.1,e,dotProduct_comm]
  simp [mulVec_sub,e] at this; /-> this : u ⬝ᵥ z ≤ u ⬝ᵥ R *ᵥ u - w ⬝ᵥ R *ᵥ u + w ⬝ᵥ z -/ linarith
variable (H : Facts)
include H
lemma q2E (k u) : q2 M (ER k) u u = wB (wtK k) (tw u) (tw u) := by
  rw [q2p,tw,LinearMap.BilinForm.sum_left]; refine scg fun p a => ?_; rw [map_sum]; refine scg fun q b => ?_
  --> p : ℕ × ℕ;  a : p ∈ range M ×ˢ range M;  q : ℕ × ℕ;  b : q ∈ range M ×ˢ range M
  --> ⊢ u p.1 p.2 * ER k p.1 p.2 q.1 q.2 * u q.1 q.2 = ((wB ⋯) (u p.1 p.2 • tp p)) (u q.1 q.2 • tp q)
  simp only [mem_product,mem_range] at a b; simp [ER_eq H a.1 b.1 a.2 b.2,CE,tp]; /-> a : p.1 < M ∧ p.2 < M;  b : q.1 < M ∧ q.2 < M  ⊢ u p.1 p.2 * ((wB ⋯) ((tn (pp p.1)) (pp p.2))) ((tn (pp q.1)) (pp q.2)) * u q.1 q.2 = u q.1 q.2 * (u p.1 p.2 * ((wB ⋯) ((tn (pp p.1)) (pp p.2))) ((tn (pp q.1)) (pp q.2))) -/ ring
open Matrix in
lemma exW : ∃ W, GW W ∧ WV W := by
  have sy : ∀ a<M, ∀ b<M, ∀ c<M, ∀ d<M, RR a b c d = RR c d a b := fun a p b q c r d s => by
    --> a : ℕ;  p : a < M;  b : ℕ;  q : b < M;  c : ℕ;  r : c < M;  d : ℕ;  s : d < M
    --> ⊢ RR a b c d = RR c d a b
    rw [RR,RR,ER_eq H p r q s,ER_eq H r p s q,CE1,CE2]; /-> ⊢ (if a = c ∧ b = d then CE 1 (pp c) (pp a) (pp d) (pp b) + 1e-9 else CE 1 (pp c) (pp a) (pp d) (pp b)) = if c = a ∧ d = b then CE 1 (pp c) (pp a) (pp d) (pp b) + 1e-9 else CE 1 (pp c) (pp a) (pp d) (pp b) -/ simp only [eq_comm]
  have rq (u) : q2 M RR u u = wB (wtK 1) (tw u) (tw u)+1e-9*Σ[M] a b, u a b*u a b := by
    have this (a b c d : ℕ) : RR a b c d = ER 1 a b c d+if a=c then if b=d then 1e-9 else 0 else 0 := by unfold RR; /-> ⊢ (if a = c ∧ b = d then ER 1 a b c d + 1e-9 else ER 1 a b c d) = … -/ by_cases p : a=c <;> by_cases q : b=d <;> simp [p,q]
    rw [←q2E H]; simp only [q2,s4,this]; kk; congr 1; sc; /-> i✝¹ : ℕ;  a✝¹ : i✝¹ ∈ range M;  i✝ : ℕ;  a✝ : i✝ ∈ range M  ⊢ u i✝¹ i✝ * 1e-9 * u i✝¹ i✝ = 1e-9 * (u i✝¹ i✝ * u i✝¹ i✝) -/ ring
  let f (u : T2) (p : Fin M×Fin M) := u p.1 p.2
  let m (K : T4) : Matrix (Fin M×Fin M) (Fin M×Fin M) ℝ := Matrix.of fun p q => K p.1 p.2 q.1 q.2
  have fs (v) : ∃ u, f u=v := ⟨fun a b => if h : a<M ∧ b<M then v (⟨a,h.1⟩,⟨b,h.2⟩) else 0,by ext; /-> v : Fin M × Fin M → ℝ;  x✝ : Fin M × Fin M  ⊢ f (fun a b => if h : a < M ∧ b < M then v (⟨a, ⋯⟩, ⟨b, ⋯⟩) else 0) x✝ = v x✝ -/ simp [f]⟩
  have ms (v) : ∃ u, m u=v := ⟨fun a b c d => if h : a<M ∧ b<M ∧ c<M ∧ d<M then v (⟨a,h.1⟩,⟨b,h.2.1⟩) (⟨c,h.2.2.1⟩,⟨d,h.2.2.2⟩) else 0,by ext; /-> v : Matrix (Fin M × Fin M) (Fin M × Fin M) ℝ;  i✝ j✝ : Fin M × Fin M  ⊢ m (fun a b c d => if h : a < M ∧ b < M ∧ c < M ∧ d < M then v (⟨a, ⋯⟩, ⟨b, ⋯⟩) (⟨c, ⋯⟩, ⟨d, ⋯⟩) else 0) i✝ j✝ = v i✝ j✝ -/ simp [m]⟩
  have d (u v) : f u ⬝ᵥ f v = Σ[M] a b, u a b*v a b := by simp [dotProduct,f,Fintype.sum_prod_type,sum_range]
  have q (K u) : f u ⬝ᵥ m K*ᵥ f u = q2 M K u u := by simp [dotProduct,mulVec,f,m,q2,s4,Fintype.sum_prod_type,sum_range,Finset.mul_sum,mul_assoc]
  have kp (k x) : 0 ≤ KW k x := by unfold KW; /-> ⊢ 0 ≤ (‖x.1 - x.2‖ ^ 2)⁻¹ * ‖x.1 - x.2‖ ^ if k = 0 then 1 else 3 -/ positivity
  obtain ⟨W,h⟩ := invq (m RR) (.of_dotProduct_mulVec_pos (by ext p q; exact sy _ q.1.2 _ q.2.2 _ p.1.2 _ p.2.2) fun v n => by
    --> v : Fin M × Fin M → ℝ;  n : v ≠ 0  ⊢ 0 < star v ⬝ᵥ m RR *ᵥ v
    have := dotProduct_star_self_pos_iff.2 n
    --> this : 0 < star v ⬝ᵥ v
    obtain ⟨u,rfl⟩ := fs v; rw [star_trivial] at *; rw [q,rq,←d]; /-> u : T2;  n : f u ≠ 0;  this : 0 < f u ⬝ᵥ f u  ⊢ 0 < ((wB ⋯) (tw u)) (tw u) + 1e-9 * f u ⬝ᵥ f u -/ linarith [wB_p (wtK 1) (kp 1) (tw u)])
  --> W : Matrix (Fin M × Fin M) (Fin M × Fin M) ℝ
  --> h : ∀ (z : Fin M × Fin M → ℝ), (∀ (u : Fin M × Fin M → ℝ), 2 * u ⬝ᵥ z - u ⬝ᵥ m RR *ᵥ u ≤ z ⬝ᵥ W *ᵥ z) ∧ ∃ u, z ⬝ᵥ W *ᵥ z = 2 * u ⬝ᵥ z - u ⬝ᵥ m RR *ᵥ u
  obtain ⟨W,rfl⟩ := ms W
  --> W : T4
  --> h : ∀ (z : Fin M × Fin M → ℝ), (∀ (u : Fin M × Fin M → ℝ), 2 * u ⬝ᵥ z - u ⬝ᵥ m RR *ᵥ u ≤ z ⬝ᵥ m W *ᵥ z) ∧ ∃ u, z ⬝ᵥ m W *ᵥ z = 2 * u ⬝ᵥ z - u ⬝ᵥ m RR *ᵥ u
  refine ⟨W,⟨sy,fun u z => by simpa only [d,q] using (h (f z)).1 (f u)⟩,fun F => ?_⟩
  --> F : ↥(DS (Space × Space))
  --> ⊢ (q2 M W (fun a b => (U0 (tp (a, b))) F) fun a b => (U0 (tp (a, b))) F) ≤ ((wB WV._proof_1) F) F
  obtain ⟨v,e⟩ := (h (f fun a b => U0 (tp (a,b)) F)).2; obtain ⟨u,rfl⟩ := fs v
  --> u : T2
  --> e : ((f fun a b => (U0 (tp (a, b))) F) ⬝ᵥ m W *ᵥ f fun a b => (U0 (tp (a, b))) F) = (2 * f u ⬝ᵥ f fun a b => (U0 (tp (a, b))) F) - f u ⬝ᵥ m RR *ᵥ f u
  rw [q RR,q W (fun a b => U0 (tp (a,b)) F),d u (fun a b => U0 (tp (a,b)) F),rq,show (Σ[M] a b, u a b*U0 (tp (a,b)) F) = U0 (tw u) F by simp [tw,sum_product]] at e
  --> e : (q2 M W (fun a b => (U0 (tp (a, b))) F) fun a b => (U0 (tp (a, b))) F) = 2 * (U0 (tw u)) F - (((wB ⋯) (tw u)) (tw u) + 1e-9 * ∑ a ∈ range M, ∑ b ∈ range M, u a b * u a b)
  have p : 0 ≤ Σ[M] a b, u a b*u a b := by simp only [←sq]; /-> ⊢ 0 ≤ ∑ x ∈ range M, ∑ x_1 ∈ range M, u x x_1 ^ 2 -/ positivity
  suffices ∀ G, 2*U0 G F ≤ wB (wtK 0) F F+wB (wtK 1) G G by linarith [this (tw u)]
  intro G; simp only [U0,wB_eq]; rw [←integral_const_mul,←integral_add ((wtK _).i _ _) ((wtK _).i _ _)]
  --> G : ↥(DS (Space × Space))
  --> ⊢ ∫ (a : Space × Space), 2 * (1 * (↑G a * ↑F a)) ≤ ∫ (a : Space × Space), KW 0 a * (↑F a * ↑F a) + KW 1 a * (↑G a * ↑G a)
  refine integral_mono_ae ((wt1.i _ _).const_mul _) (((wtK _).i _ _).add ((wtK _).i _ _)) ?_
  --> ⊢ (fun a => 2 * (1 * (↑G a * ↑F a))) ≤ᵐ[volume] fun a => KW 0 a * (↑F a * ↑F a) + KW 1 a * (↑G a * ↑G a)
  have : ∀ᵐ x : Space×Space, x.2≠x.1 := (Measure.ae_prod_iff_ae_ae (measurableSet_eq_fun measurable_snd measurable_fst).compl).2 (.of_forall fun x => Measure.ae_ne _ x)
  filter_upwards [this] with x n; simp only [KW0,KW1 one_ne_zero]
  --> x : Space × Space;  n : x.2 ≠ x.1
  --> ⊢ 2 * (1 * (↑G x * ↑F x)) ≤ ‖x.1 - x.2‖⁻¹ * (↑F x * ↑F x) + ‖x.1 - x.2‖ * (↑G x * ↑G x)
  have := norm_sub_pos_iff.2 n.symm; rw [←sub_nonneg]
  --> this : 0 < ‖x.1 - x.2‖
  --> ⊢ 0 ≤ ‖x.1 - x.2‖⁻¹ * (↑F x * ↑F x) + ‖x.1 - x.2‖ * (↑G x * ↑G x) - 2 * (1 * (↑G x * ↑F x))
  exact le_of_le_of_eq (b:=(F.1 x-‖x.1-x.2‖*G.1 x)^2/‖x.1-x.2‖) (by positivity) (by field_simp; /-> ⊢ (↑F x - ‖x.1 - x.2‖ * ↑G x) ^ 2 = ↑F x ^ 2 + ‖x.1 - x.2‖ ^ 2 * ↑G x ^ 2 - ↑F x * ‖x.1 - x.2‖ * ↑G x * 2 -/ ring)
lemma irho : ∫ t, rho t = 1 := (FS_eq _ _).symm.trans (pp_on H (F3 H).2 (F3 H).2)
lemma av {f r} (h : HI f r) (i) : HI (fun x => rho (x i)*∫ t, f (update x i t)) r := by
  have I := (insm i).integrable_comp_of_integrable h.1
  --> I : Integrable (f ∘ ⇑(ins i)) (volume.prod volume)
  rw [HI,←h.2,←(insm i).integrable_comp_emb (ins i).measurableEmbedding,←(insm i).integral_comp',←(insm i).integral_comp']
  --> ⊢ Integrable (… ∘ ⇑(ins i)) (volume.prod volume) ∧ ∫ (x : Space × (Fin 3 → Space)), rho ((ins i) x i) * ∫ (t : Space), f (update ((ins i) x) i t) ∂volume.prod volume = ∫ (x : Space × (Fin 3 → Space)), f ((ins i) x) ∂volume.prod volume
  simp only [comp_def,insv,Fin.insertNth_apply_same,Fin.update_insertNth] at I ⊢
  --> I : Integrable (fun x => f (i.insertNth x.1 x.2)) (volume.prod volume)
  --> ⊢ Integrable (fun x => rho x.1 * ∫ (t : Space), f (i.insertNth t x.2)) (volume.prod volume) ∧ ∫ (x : Space × (Fin 3 → Space)), rho x.1 * ∫ (t : Space), f (i.insertNth t x.2) ∂volume.prod volume = ∫ (x : Space × (Fin 3 → Space)), f (i.insertNth x.1 x.2) ∂volume.prod volume
  refine ⟨((nn (pp 0)).2.1.mul (nn (pp 0)).2.1).int.mul_prod I.integral_prod_right,?_⟩
  --> ⊢ ∫ (x : Space × (Fin 3 → Space)), rho x.1 * ∫ (t : Space), f (i.insertNth t x.2) ∂volume.prod volume = ∫ (x : Space × (Fin 3 → Space)), f (i.insertNth x.1 x.2) ∂volume.prod volume
  rw [integral_prod_symm _ I]; /-> ⊢ … = ∫ (y : Fin 3 → Space) (x : Space), f (i.insertNth (x, y).1 (x, y).2) -/ exact (integral_prod_mul rho fun z => ∫ t, f (i.insertNth t z)).trans (by rw [irho H,one_mul])
lemma avw {w} (h : Wt w) (i) (k : Wt fun x : Cf => w (x i)) (u v) : HI (fun x => rho (x i)*wB h (sl i x u) (sl i x v)) (wB k u v) :=
  (av H (hiw k u v) i).to (by simp [wB_eq,sl]) rfl
lemma av0 (i u v) : HI (fun x => rho (x i)*W0 (sl i x u) (sl i x v)) (I0 u v) := avw H wt1 i wt1 u v
lemma pars (i u v) : (Σ[M+1] a, I0 (Ee i a u) (Ee i a v)) = I0 u v := by
  rw [sum_range_succ]; refine ((HI.sum (range M) fun a => hi0 _ _).add (av0 H i _ _)).eq (av0 H i u v) fun x => ?_
  --> x : Cf
  --> ⊢ ∑ i_1 ∈ range M, ↑((Ee i i_1) u) x * ↑((Ee i i_1) v) x + rho (x i) * (W0 (sl i x ((Ee i M) u))) (sl i x ((Ee i M) v)) = rho (x i) * (W0 (sl i x u)) (sl i x v)
  rw [scr fun a h => by rw [Ee_r h]]
  --> ⊢ ∑ i_1 ∈ range M, ↑((TT i 0 i_1) u) x * ↑((TT i 0 i_1) v) x + … = …
  simp only [sl_M,map_sub,LinearMap.sub_apply]
  --> ⊢ … + rho (x i) * ((W0 (sl i x u)) (sl i x v) - (W0 (lc' M (fun x_1 => mm i x x_1 u) fun a => io (pp a))) (sl i x v) - ((W0 (sl i x u)) (lc' M (fun x_1 => mm i x x_1 v) fun a => io (pp a)) - (W0 (lc' M (fun x_1 => mm i x x_1 u) fun a => io (pp a))) (lc' M (fun x_1 => mm i x x_1 v) fun a => io (pp a)))) = …
  rw [lcq,qf_c (m:=fun a b => W0 (io (pp a)) (io (pp b))) (m':=fun a b => if a=b then 1 else 0) fun a p b q => pp_on H p q,show W0 (sl i x u) (lc' _ _ _) = W0 _ _ from wB_s _ _ _,lcl,lcl]
  --> ⊢ … + rho (x i) * ((W0 (sl i x u)) (sl i x v) - ∑ i_1 ∈ range M, mm i x i_1 u * (W0 (io (pp i_1))) (sl i x v) - (∑ i_1 ∈ range M, mm i x i_1 v * (W0 (io (pp i_1))) (sl i x u) - qf M (fun a b => if a = b then 1 else 0) (fun x_1 => mm i x x_1 u) fun x_1 => mm i x x_1 v)) = …
  simp only [←mm.eq_1,qf,TT_v,rho]; kk; simp only [mul_one,mul_mul_mul_comm ((pp 0).1 _) (mm _ _ _ _),←mul_sum,mul_comm (mm _ _ _ v)]; /-> ⊢ ↑(pp 0) (x i) * ↑(pp 0) (x i) * ∑ i_1 ∈ range M, mm i x i_1 u * mm i x i_1 v + ↑(pp 0) (x i) * ↑(pp 0) (x i) * ((W0 (sl i x u)) (sl i x v) - ∑ x_1 ∈ range M, mm i x x_1 u * mm i x x_1 v - (∑ x_1 ∈ range M, mm i x x_1 u * mm i x x_1 v - ∑ x_1 ∈ range M, mm i x x_1 u * mm i x x_1 v)) = ↑(pp 0) (x i) * ↑(pp 0) (x i) * (W0 (sl i x u)) (sl i x v) -/ ring
set_option maxHeartbeats 100000 in
lemma avH (i : Fin 4) (u : NS Cf) : HI (fun x => rho (x i)*FH (sN i x u) (sN i x u)) (M1 i u u) := by
  have T1 (v : Cf) := av0 H i (de v u) (de v u)
  --> T1 : ∀ (v : Cf), HI (fun x => rho (x i) * (W0 (sl i x ((de v) u))) (sl i x ((de v) u))) ((I0 ((de v) u)) ((de v) u))
  have T2 (a : Space) : HI (fun x => rho (x i)*wB (wtk a one_le_two) (sl i x (io u)) (sl i x (io u))) (wB (wtn i a one_le_two) (io u) (io u)) := avw H (w:=fun x => (‖x-a‖^1)⁻¹) (wtk a one_le_two) i (wtn i a one_le_two) (io u) (io u)
  have T3 := HI.sum univ fun k : Fin 3 => T1 (Pi.single i (ee k))
  --> T3 : HI (fun x => ∑ i_1, rho (x i) * (W0 (sl i x ((de (Pi.single i (ee i_1))) u))) (sl i x ((de (Pi.single i (ee i_1))) u))) (∑ i_1, (I0 ((de (Pi.single i (ee i_1))) u)) ((de (Pi.single i (ee i_1))) u))
  have T4 := HI.sum (range 4) fun a => (T2 (ce a)).cm (Zn a)
  --> T4 : HI (fun x => ∑ i_1 ∈ range 4, Zn i_1 * (rho (x i) * ((wB ⋯) (sl i x (io u))) (sl i x (io u)))) (∑ i_1 ∈ range 4, Zn i_1 * ((wB ⋯) (io u)) (io u))
  have T := ((T3.cm (1/2)).add ((av0 H i (io u) (io u)).cm 2.42)).sub T4
  refine T.to (fun x => ?_) ?_
  swap; /-> ⊢ ((M1 i) u) u = 1 / 2 * ∑ i_1, (I0 ((de (Pi.single i (ee i_1))) u)) ((de (Pi.single i (ee i_1))) u) + 2.42 * (I0 (io u)) (io u) - ∑ i_1 ∈ range 4, Zn i_1 * ((wB ⋯) (io u)) (io u) -/ simp only [M1,MI,LinearMap.sub_apply,LinearMap.add_apply,LinearMap.smul_apply,LinearMap.sum_apply,LinearMap.compl₁₂_apply,smul_eq_mul]
  --> x : Cf
  --> ⊢ … = 1 / 2 * ∑ i_1, rho (x i) * (W0 (sl i x ((de (Pi.single i (ee i_1))) u))) (sl i x ((de (Pi.single i (ee i_1))) u)) + 2.42 * (rho (x i) * (W0 (sl i x (io u))) (sl i x (io u))) - ∑ i_1 ∈ range 4, Zn i_1 * (rho (x i) * ((wB ⋯) (sl i x (io u))) (sl i x (io u)))
  clear T
  have this (v : Space) : de v (sN i x u) = sl i x (de (Pi.single i v) u) := Subtype.ext (dvsl u i x v)
  simp only [FH,FD,FS,FV,W1,LinearMap.sub_apply,LinearMap.add_apply,LinearMap.smul_apply,LinearMap.sum_apply,LinearMap.compl₁₂_apply,smul_eq_mul,Kin_eq,this,show io (sN i x u)=sl i x (io u) from rfl]
  --> ⊢ rho (x i) * (1 / 2 * ∑ x_1, (W0 (sl i x ((de (Pi.single i (ee x_1))) u))) (sl i x ((de (Pi.single i (ee x_1))) u)) + 2.42 * … - ∑ x_1 ∈ range 4, Zn x_1 * …) = 1 / 2 * ∑ i_1, rho (x i) * (W0 (sl i x ((de (Pi.single i (ee i_1))) u))) (sl i x ((de (Pi.single i (ee i_1))) u)) + 2.42 * (rho (x i) * (W0 (sl i x (io u))) (sl i x (io u))) - ∑ i_1 ∈ range 4, Zn i_1 * (rho (x i) * ((wB ⋯) (sl i x (io u))) (sl i x (io u)))
  simp only [mul_left_comm (Zn _),←mul_sum]; /-> ⊢ … = 1 / 2 * (rho (x i) * ∑ i_1, …) + … - rho (x i) * ∑ i_1 ∈ range 4, Zn i_1 * … -/ ring
lemma avA (i u) : HI (fun x => rho (x i)*FA 0 (sN i x u) (sN i x u)) (MA i u u) := avw H (wtk (ce 0) le_rfl) i (wtn i (ce 0) le_rfl) (io u) (io u)
lemma lift1 {n} (hn : n<3) (y z : NS Cf) (hz : ∀ i, Ee i M (io z)=0) (i j k l) : LI (fun x => O1 n (Y4 i j k l (io y) x) (Y4 i j k l (io z) x)) (M1 i y y+lam n*MA i (y-z) (y-z)-M1 i z z) := by
  have A (m u v) : HI (fun x => Σ[M+1] b c d, qf M m (Y4 i j k l u x · b c d) (Y4 i j k l v x · b c d)) (Σ[M] a e, m a e*I0 (Ee i a u) (Ee i e v)) :=
    (HI.sum (range (M+1)) fun b => .sum (range (M+1)) fun c => .sum (range (M+1)) fun d => .sum (range M) fun a => .sum (range M) fun e => (hi0 (Ee l d (Ee k c (Ee j b (Ee i a u)))) (Ee l d (Ee k c (Ee j b (Ee i e v))))).cm (m a e)).to
    (fun x => by simp only [qf,Y4]; sc; ring) (by simp only [sum_comm (s:=range (M+1)) (t:=range M),←mul_sum,pars H])
  have B (m u v) : HI (fun x => rho (x i)*qf M m (mm i x · u) (mm i x · v)) (Σ[M] a e, m a e*I0 (Ee i a u) (Ee i e v)) :=
    (HI.sum (range M) fun a => .sum (range M) fun e => (hi0 (Ee i a u) (Ee i e v)).cm (m a e)).to (fun x => by simp only [qf,mul_sum]; exact scr fun a p => scr fun b q => by simp only [Ee_r p,Ee_r q,TT_v,rho]; ring) rfl
  simp only [O1,QQ,sum_add_distrib]
  refine ⟨_,(((A _ _ _).add (A _ _ _)).add (A _ _ _)).add (A _ _ _),((((B _ _ _).add (B _ _ _)).add (B _ _ _)).add (B _ _ _)).le (((avH H i y).add ((avA H i _).cm _)).sub (avH H i z)) fun x => ?_⟩
  --> x : Cf  ⊢ (long)
  have := onebody H hn (sN i x y) (mm i x · (io z)) (mm i x · (io y)) (fun _ _ => rfl) (sN i x z) (by
    --> ⊢ sN i x z = lc' M (fun x_1 => mm i x x_1 (io z)) pp
    ext t; have := congrArg (·.1 t) (sl_M i x (io z)); simp [hz,sl,lc',sN] at this ⊢; /-> t : Space;  this : 0 = ↑z (update x i t) - ∑ x_1 ∈ range M, mm i x x_1 (io z) * ↑(pp x_1) t  ⊢ ↑z (update x i t) = ∑ x_1 ∈ range M, mm i x x_1 (io z) * ↑(pp x_1) t -/ linarith)
  rw [show sN i x (y-z)=sN i x y-sN i x z from rfl]; linarith [mul_le_mul_of_nonneg_left this (show 0 ≤ rho (x i) from mul_self_nonneg _)]
lemma lift2 {W} (hW : WV W) (y z : NS Cf) (hz : ∀ i, Ee i M (io z)=0) (i j k l) (h : i<j) : LI (fun x => P2 W (Y4 i j k l (io y) x) (Y4 i j k l (io z) x)) (MV i j y y-MV i j z z) := by
  let s := range M ×ˢ range M
  let G (u) (p : ℕ×ℕ) := Ee j p.2 (Ee i p.1 u)
  have A (m u) : HI (fun x => Σ[M+1] c d, q2 M m (Y4 i j k l u x · · c d) (Y4 i j k l u x · · c d)) (∑ p ∈ s, ∑ q ∈ s, m p.1 p.2 q.1 q.2*I0 (G u p) (G u q)) :=
    (HI.sum (range (M+1)) fun c => .sum (range (M+1)) fun d => .sum s fun p => .sum s fun q => (hi0 (Ee l d (Ee k c (G u p))) (Ee l d (Ee k c (G u q)))).cm (m p.1 p.2 q.1 q.2)).to
    (fun x => by simp only [q2p,Y4,G,s]; sc; ring) (by simp only [sum_comm (s:=range (M+1)) (t:=s),←mul_sum,pars H])
  let c (u x a b) := U0 (tp (a,b)) (slp h.ne x u)
  have B (m u) : HI (fun x => rho (x i)*rho (x j)*q2 M m (c u x) (c u x)) (∑ p ∈ s, ∑ q ∈ s, m p.1 p.2 q.1 q.2*I0 (G u p) (G u q)) :=
    (HI.sum s fun p => .sum s fun q => (hi0 (G u p) (G u q)).cm (m p.1 p.2 q.1 q.2)).to (fun x => by
      --> m : T4;  u : ↥(DS Cf);  x : Cf
      --> ⊢ rho (x i) * rho (x j) * q2 M m (c u x) (c u x) = ∑ i ∈ s, ∑ i_1 ∈ s, m i.1 i.2 i_1.1 i_1.2 * (↑(G u i) x * ↑(G u i_1) x)
      simp only [q2p,mul_sum,G,Ecm h]; refine scg fun p a => scg fun q b => ?_; simp only [mem_product,mem_range] at a b
      --> p q : ℕ × ℕ;  a : p.1 < M ∧ p.2 < M;  b : q.1 < M ∧ q.2 < M
      --> ⊢ rho (x i) * rho (x j) * (c u x p.1 p.2 * m p.1 p.2 q.1 q.2 * c u x q.1 q.2) = m p.1 p.2 q.1 q.2 * (↑((Ee i p.1) ((Ee j p.2) u)) x * ↑((Ee i q.1) ((Ee j q.2) u)) x)
      simp only [Ee_r,a,b,TT2 h.ne,rho,c]; ring) rfl
  have C (u) : HI (fun x => rho (x i)*rho (x j)*wB (wtK 0) (slp h.ne x (io u)) (slp h.ne x (io u))) (MV i j u u) := (av H (av H (hiw (wte i j) (io u) (io u)) j) i).to (fun x => by
    --> u : ↥(NS Cf);  x : Cf
    --> ⊢ rho (x i) * rho (x j) * ((wB ⋯) (slp ⋯ x (io u))) (slp ⋯ x (io u)) = rho (x i) * ∫ (t : Space), rho (update x i t j) * ∫ (t_1 : Space), ‖update (update x i t) j t_1 i - update (update x i t) j t_1 j‖⁻¹ * (↑(io u) (update (update x i t) j t_1) * ↑(io u) (update (update x i t) j t_1))
    rw [wB_eq,Measure.volume_eq_prod,integral_prod _ (by exact (wtK 0).i _ _)]; simp [KW0,slp,h.ne,h.ne',integral_const_mul,mul_assoc]) rfl
  simp only [P2,sum_sub_distrib]
  --> ⊢ LI (fun x => (∑ x_1 ∈ range (M + 1), ∑ x_2 ∈ range (M + 1), q2 M W (fun x1 x2 => Y4 i j k l (io y) x x1 x2 x_1 x_2) fun x1 x2 => Y4 i j k l (io y) x x1 x2 x_1 x_2) - ∑ x_1 ∈ range (M + 1), ∑ x_2 ∈ range (M + 1), q2 M (ER 0) (fun x1 x2 => Y4 i j k l (io z) x x1 x2 x_1 x_2) fun x1 x2 => Y4 i j k l (io z) x x1 x2 x_1 x_2) (((MV i j) y) y - ((MV i j) z) z)
  refine ⟨_,(A _ _).sub (A _ _),sub_le_sub ((B _ _).le (C y) fun x => mul_le_mul_of_nonneg_left (hW _) (mul_nonneg (mul_self_nonneg _) (mul_self_nonneg _))) ((B _ _).eq (C z) fun x => ?_).ge⟩
  --> x : Cf
  --> ⊢ rho (x i) * rho (x j) * q2 M (ER 0) (c (io z) x) (c (io z) x) = rho (x i) * rho (x j) * ((wB ⋯) (slp ⋯ x (io z))) (slp ⋯ x (io z))
  rw [q2E H]; suffices tw (c (io z) x) = slp h.ne x (io z) by rw [this]
  have e (i) := (sub_eq_zero.1 ((Ee_M i (io z)).symm.trans (hz i))).symm
  --> e : ∀ (i : Fin 4), ∑ b ∈ range M, (TT i b b) (io z) = io z
  have : ∑ a ∈ range M, ∑ b ∈ range M, TT i a a (TT j b b (io z)) = io z := by simp only [←map_sum,e]
  ext t; refine Eq.trans ?_ (congrArg (·.1 (update (update x i t.1) j t.2)) this)
  --> t : Space × Space
  --> ⊢ ↑(tw (c (io z) x)) t = ↑(∑ a ∈ range M, ∑ b ∈ range M, (TT i a a) ((TT j b b) (io z))) (update (update x i t.1) j t.2)
  have : slp h.ne (update (update x i t.1) j t.2) (io z) = slp h.ne x (io z) := by ext; /-> ⊢ ↑(slp ⋯ (update (update x i t.1) j t.2) (io z)) x✝ = ↑(slp ⋯ x (io z)) x✝ -/ simp [slp,update_comm h.ne']
  simp [tw,sum_product,TT2 h.ne,this,h.ne,c,tp]; sc; /-> i✝¹ : ℕ;  a✝¹ : i✝¹ ∈ range M;  i✝ : ℕ;  a✝ : i✝ ∈ range M  ⊢ (U0 ((tn (pp i✝¹)) (pp i✝))) (slp ⋯ x (io z)) * (↑(pp i✝¹) t.1 * ↑(pp i✝) t.2) = ↑(pp i✝¹) t.1 * ↑(pp i✝) t.2 * (U0 ((tn (pp i✝¹)) (pp i✝))) (slp ⋯ x (io z)) -/ ring
lemma liftT {n W} (hn : n<3) (hW : WV W) (y z : NS Cf) (hz : ∀ i, Ee i M (io z)=0) : LI (fun x => Tot n W (YT y x) (YT z x)) (MH y y-MH z z+9.68*(MI y y-MI z z)+lam n*MO (y-z) (y-z)) := by
  have a := lift1 H hn y z hz; have b := lift2 H hW y z hz
  --> a : ∀ (i j k l : Fin 4), LI (fun x => O1 n (Y4 i j k l (io y) x) (Y4 i j k l (io z) x)) (((M1 i) y) y + lam n * ((MA i) (y - z)) (y - z) - ((M1 i) z) z)
  --> b : ∀ (i j k l : Fin 4), i < j → LI (fun x => P2 W (Y4 i j k l (io y) x) (Y4 i j k l (io z) x)) (((MV i j) y) y - ((MV i j) z) z)
  have := (a 0 1 2 3).add (a 1 0 2 3) |>.add (a 2 3 0 1) |>.add (a 3 2 0 1) |>.add (b 0 1 2 3 (by decide)) |>.add (b 2 3 0 1 (by decide)) |>.add (b 0 2 1 3 (by decide)) |>.add (b 0 3 1 2 (by decide)) |>.add (b 1 2 0 3 (by decide)) |>.add (b 1 3 0 2 (by decide))
  unfold Y4 at this; simp (disch:=decide) only [Ecm] at this
  obtain ⟨s,p,q⟩ := this; refine ⟨s,p,q.trans_eq ?_⟩
  --> s : ℝ  ⊢ (long)
  generalize y-z=w; simp [MH,MO,Fin.sum_univ_four]; /-> w : ↥(NS Cf)  ⊢ (long) -/ ring
lemma liftI (u v) : HI (fun x => ip (M+1) (YT u x) (YT v x)) (MI u v) := by
  refine (HI.sum (range (M+1)) fun a => .sum (range (M+1)) fun b => .sum (range (M+1)) fun c => .sum (range (M+1)) fun d => hi0 (Ee 3 d (Ee 2 c (Ee 1 b (Ee 0 a (io u))))) (Ee 3 d (Ee 2 c (Ee 1 b (Ee 0 a (io v)))))).to (fun x => ?_) (by simp only [pars H]; /-> ⊢ (MI u) v = (I0 (io u)) (io v) -/ rfl)
  --> x : Cf
  --> ⊢ ip (M + 1) (YT u x) (YT v x) = ∑ i ∈ range (M + 1), ∑ i_1 ∈ range (M + 1), ∑ i_2 ∈ range (M + 1), ∑ i_3 ∈ range (M + 1), ↑((Ee 3 i_3) ((Ee 2 i_2) ((Ee 1 i_1) ((Ee 0 i) (io u))))) x * ↑((Ee 3 i_3) ((Ee 2 i_2) ((Ee 1 i_1) ((Ee 0 i) (io v))))) x
  simp (disch:=decide) only [Ecm]; /-> ⊢ ip (M + 1) (YT u x) (YT v x) = ∑ x_1 ∈ range (M + 1), ∑ x_2 ∈ range (M + 1), ∑ x_3 ∈ range (M + 1), ∑ x_4 ∈ range (M + 1), ↑((Ee 0 x_1) ((Ee 1 x_2) ((Ee 2 x_3) ((Ee 3 x_4) (io u))))) x * ↑((Ee 0 x_1) ((Ee 1 x_2) ((Ee 2 x_3) ((Ee 3 x_4) (io v))))) x -/ rfl
lemma Abd (u) : MO u u ≤ 16*MH u u+20000*MI u u := by
  have b (f) : FA 0 f f ≤ 16*FH f f+4096*FS f f := by
    have Hd (a) : FA a f f ≤ 8*FD f f := by simp [FA,FD,FS]; /-> ⊢ ((W2 (ce a)) (io f)) (io f) ≤ 8 * (2⁻¹ * (Kin f) f + 2.42 * (W0 (io f)) (io f)) -/ linarith [hardy (ce a) f,W0_p (io f)]
    have V (a) : FV a f f ≤ 1/128*FA a f f+32*FS f f := by
      simp only [FV,FA,FS,W0,W1,W2,LinearMap.compl₁₂_apply]
      --> ⊢ ((wB ⋯) (io f)) (io f) ≤ 1 / 128 * ((wB ⋯) (io f)) (io f) + 32 * ((wB W0._proof_1) (io f)) (io f)
      simp only [wB_eq,←integral_const_mul]
      --> ⊢ ∫ (x : Space), (‖x - ce a‖ ^ 1)⁻¹ * (↑(io f) x * ↑(io f) x) ≤ (∫ (a_1 : Space), 1 / 128 * ((‖a_1 - ce a‖ ^ 2)⁻¹ * (↑(io f) a_1 * ↑(io f) a_1))) + ∫ (a : Space), 32 * (1 * (↑(io f) a * ↑(io f) a))
      have p := ((wtk (ce a) le_rfl).i (io f) (io f)).const_mul (1/128); have q := (wt1.i (io f) (io f)).const_mul 32
      --> p : Integrable (fun x => 1 / 128 * ((‖x - ce a‖ ^ 2)⁻¹ * (↑(io f) x * ↑(io f) x))) volume
      --> q : Integrable (fun x => 32 * (1 * (↑(io f) x * ↑(io f) x))) volume
      rw [←integral_add p q]; refine integral_mono ((wtk _ one_le_two).i _ _) (p.add q) fun x => ?_
      --> x : Space
      --> ⊢ … ≤ 1 / 128 * ((‖x - ce a‖ ^ 2)⁻¹ * (↑(io f) x * ↑(io f) x)) + 32 * (1 * (↑(io f) x * ↑(io f) x))
      simp only [←inv_pow]; /-> ⊢ ‖x - ce a‖⁻¹ ^ 1 * (↑(io f) x * ↑(io f) x) ≤ 1 / 128 * (‖x - ce a‖⁻¹ ^ 2 * (↑(io f) x * ↑(io f) x)) + 32 * (1 * (↑(io f) x * ↑(io f) x)) -/ linarith [sq_nonneg ((‖x-ce a‖⁻¹-64)*(io f).1 x)]
    simp [FH,sum_range_succ,Zn]; /-> ⊢ ((FA 0) f) f ≤ 16 * ((FD f) f - (3 * ((FV 0) f) f + 2 * ((FV 1) f) f + 2 * ((FV 2) f) f + ((FV 3) f) f)) + 4096 * (FS f) f -/ linarith [Hd 0,Hd 1,Hd 2,Hd 3,V 0,V 1,V 2,V 3]
  have a (i) : MA i u u ≤ 16*M1 i u u+4096*MI u u := (avA H i u).le (((avH H i u).cm 16).add ((av0 H i (io u) (io u)).cm 4096)) fun x => by
    --> i : Fin 4;  x : Cf
    --> ⊢ rho (x i) * ((FA 0) (sN i x u)) (sN i x u) ≤ 16 * (rho (x i) * (FH (sN i x u)) (sN i x u)) + 4096 * (rho (x i) * (W0 (sl i x (io u))) (sl i x (io u)))
    rw [show W0 (sl i x (io u)) (sl i x (io u))=FS (sN i x u) (sN i x u) from rfl]
    --> ⊢ … ≤ … + 4096 * (rho (x i) * (FS (sN i x u)) (sN i x u))
    linarith [mul_le_mul_of_nonneg_left (b (sN i x u)) (show 0 ≤ rho (x i) from mul_self_nonneg _)]
  have v (i j) : 0 ≤ MV i j u u := wB_p (wte i j) (by simp) (io u)
  have : 0 ≤ MI u u := wB_p wt1 (by simp) (io u)
  simp [MO,MH,Fin.sum_univ_four]; /-> ⊢ ((MA 0) u) u + ((MA 1) u) u + ((MA 2) u) u + ((MA 3) u) u ≤ 16 * (((M1 0) u) u + ((M1 1) u) u + ((M1 2) u) u + ((M1 3) u) u + ((MV 0 1) u) u + ((MV 2 3) u) u + ((MV 0 2) u) u + ((MV 0 3) u) u + ((MV 1 2) u) u + ((MV 1 3) u) u - 9.68 * (MI u) u) + 20000 * (MI u) u -/ linarith [a 0,a 1,a 2,a 3,v 0 1,v 0 2,v 0 3,v 1 2,v 1 3,v 2 3]
end
section
open Numerics set_option maxHeartbeats 1000000
lemma dpr {f : Fin 4 → Space → ℝ} (h : ∀ i, Dec (f i)) : Dec fun x : Cf => f 0 (x 0)*f 1 (x 1)*(f 2 (x 2)*f 3 (x 3)) :=
  (((h 0).pr (h 1)).pr ((h 2).pr (h 3))).comp (u:=fun x : Cf => ((x 0,x 1),(x 2,x 3))) (by fun_prop) 0 fun x => by
    --> ⊢ ‖x‖ ≤ ‖((x 0, x 1), x 2, x 3)‖ + 0
    rw [add_zero,pi_norm_le_iff_of_nonneg (norm_nonneg _)]; intro i; /-> i : Fin 4  ⊢ ‖x i‖ ≤ ‖((x 0, x 1), x 2, x 3)‖ -/ fin_cases i <;> simp [Prod.norm_def]
def pr (a b c d : ℕ) : NS Cf := ⟨fun x => (pp a).1 (x 0)*(pp b).1 (x 1)*((pp c).1 (x 2)*(pp d).1 (x 3)),by
  --> ⊢ (fun x => ↑(pp a) (x 0) * ↑(pp b) (x 1) * (↑(pp c) (x 2) * ↑(pp d) (x 3))) ∈ NS Cf
  have C (a) (i : Fin 4) : ContDiff ℝ (⊤:ℕ∞) fun x : Cf => (pp a).1 (x i) := (nn _).1.comp (by fun_prop)
  have C := ((C a 0).mul (C b 1)).mul ((C c 2).mul (C d 3))
  --> C : ContDiff ℝ ↑⊤ fun x => ↑(pp a) (x 0) * ↑(pp b) (x 1) * (↑(pp c) (x 2) * ↑(pp d) (x 3))
  have D (a b c d : DS Space) : Dec fun x : Cf => a.1 (x 0)*b.1 (x 1)*(c.1 (x 2)*d.1 (x 3)) := dpr fun i => dd (![a,b,c,d] i)
  let p (a) := io (pp a)
  refine ⟨C,D (p a) (p b) (p c) (p d),fun v => ?_⟩
  --> v : Cf  ⊢ Dec (dv v fun x => ↑(pp a) (x 0) * ↑(pp b) (x 1) * (↑(pp c) (x 2) * ↑(pp d) (x 3)))
  have L (a i) (x : Cf) : LD v x (fun x => (pp a).1 (x i)) (dv (v i) (pp a).1 (x i)) := ld (nn _).df (v i) (x i)
  convert (((D (de (v 0) (pp a)) (p b) (p c) (p d)).add (D (p a) (de (v 1) (pp b)) (p c) (p d))).add (D (p a) (p b) (de (v 2) (pp c)) (p d))).add (D (p a) (p b) (p c) (de (v 3) (pp d))) using 1
  --> ⊢ … = fun x => ↑((de (v 0)) (pp a)) (x 0) * ↑(p b) (x 1) * (↑(p c) (x 2) * ↑(p d) (x 3)) + ↑(p a) (x 0) * ↑((de (v 1)) (pp b)) (x 1) * (↑(p c) (x 2) * ↑(p d) (x 3)) + ↑(p a) (x 0) * ↑(p b) (x 1) * (↑((de (v 2)) (pp c)) (x 2) * ↑(p d) (x 3)) + ↑(p a) (x 0) * ↑(p b) (x 1) * (↑(p c) (x 2) * ↑((de (v 3)) (pp d)) (x 3))
  ext x; rw [(((L a 0 x).mul (L b 1 x)).mul ((L c 2 x).mul (L d 3 x))).dv (C.differentiable (by simp))]; simp [p]; /-> x : Cf  ⊢ (long) -/ ring⟩
lemma pr_v (a b c d x) : (pr a b c d).1 x = (pp a).1 (x 0)*(pp b).1 (x 1)*((pp c).1 (x 2)*(pp d).1 (x 3)) := rfl
def zt (s : ℕ) : NS Cf := Σ[M] a b c d, gt s a b c d•pr a b c d
lemma zt_v (s x) : (zt s).1 x = ip M (gt s) fun a b c d => (pr a b c d).1 x := by simp [zt,ip,s4]
def flp : Equiv.Perm (Fin 4) := ⟨![2,3,0,1],![2,3,0,1],by decide,by decide⟩
def Pa : Submodule ℝ (NS Cf) where
  carrier := {u | ∀ x, u.1 (x∘Equiv.swap 0 1) = -u.1 x ∧ u.1 (x∘Equiv.swap 2 3) = -u.1 x}
  add_mem' h k x := by simp [h x,k x,add_comm]
  zero_mem' := by simp
  smul_mem' c u h x := by simp [h x]
lemma Pa_iff (u : NS Cf) : u ∈ Pa ↔ Pauli 2 u.1 := ⟨fun h i j n e x => by
  --> ⊢ ↑u (x ∘ ⇑(Equiv.swap i j)) = -↑u x
  obtain e|e := (by decide : ∀ i j : Fin 4, i≠j → (i.1<2 ↔ j.1<2) → Equiv.swap i j=Equiv.swap 0 1 ∨ Equiv.swap i j=Equiv.swap 2 3) i j n e <;> simp only [e,h x],
  fun h x => ⟨h 0 1 (by decide) (by decide) x,h 2 3 (by decide) (by decide) x⟩⟩
lemma ffl (x : Cf) : (x∘flp)∘flp = x := by ext1 i; /-> i : Fin 4  ⊢ ((x ∘ ⇑flp) ∘ ⇑flp) i = x i -/ fin_cases i <;> rfl
lemma dfl {f : Cf → ℝ} (h : Dec f) : Dec fun x : Cf => f (x∘flp) := h.comp (by unfold Function.comp; fun_prop) 0 fun x => by
  --> ⊢ ‖x‖ ≤ ‖x ∘ ⇑flp‖ + 0
  rw [add_zero,pi_norm_le_iff_of_nonneg (norm_nonneg _)]; intro i; /-> i : Fin 4  ⊢ ‖x i‖ ≤ ‖x ∘ ⇑flp‖ -/ simpa using norm_le_pi_norm (x∘flp) (flp.symm i)
lemma cfl (u : NS Cf) : ContDiff ℝ (⊤:ℕ∞) fun x : Cf => u.1 (x∘flp) := (nn u).1.comp (by unfold Function.comp; /-> ⊢ ContDiff ℝ ↑⊤ fun x x_1 => x (flp x_1) -/ fun_prop)
lemma dvfl (u : NS Cf) (v) : dv v (fun x : Cf => u.1 (x∘flp)) = fun x => dv (v∘flp) u.1 (x∘flp) :=
  funext fun x => LD.dv (ld (nn u).df (v∘flp) (x∘flp)) ((cfl u).differentiable (by simp))
def Fl : NS Cf →ₗ[ℝ] NS Cf := ⟨⟨fun u => ⟨_,cfl u,dfl (nn u).2.1,fun v => by rw [dvfl]; exact dfl ((nn u).2.2 _)⟩,fun _ _ => rfl⟩,fun _ _ => rfl⟩
lemma Fl_v (u) : (Fl u).1 = fun x => u.1 (x∘flp) := rfl
lemma Fl2 (u) : Fl (Fl u) = u := by ext; /-> x✝ : Cf  ⊢ ↑(Fl (Fl u)) x✝ = ↑u x✝ -/ simp only [Fl_v,ffl]
lemma ifl (f : Cf → ℝ) : ∫ x : Cf, f (x∘flp) = ∫ x, f x := (volume_measurePreserving_piCongrLeft (fun _ => Space) flp).symm.integral_comp' f
lemma wfl {w w' : Cf → ℝ} (h : Wt w) (k : Wt w') (e : ∀ x, w x=w' (x∘flp)) (u v) : wB h (io (Fl u)) (io (Fl v)) = wB k (io u) (io v) := by
  rw [wB_eq k,←ifl]; /-> ⊢ ((wB h) (io (Fl u))) (io (Fl v)) = ∫ (x : Cf), w' (x ∘ ⇑flp) * (↑(io u) (x ∘ ⇑flp) * ↑(io v) (x ∘ ⇑flp)) -/ simp only [wB_eq,e,io_v,Fl_v]
lemma MIf (u v) : MI (Fl u) (Fl v) = MI u v := wfl wt1 wt1 (fun _ => rfl) u v
lemma fl2 (i) : flp (flp i)=i := by fin_cases i <;> rfl
lemma MOf (u) : MO (Fl u) (Fl u) = MO u u := by
  simp only [MO,LinearMap.sum_apply]; /-> ⊢ ∑ d, ((MA d) (Fl u)) (Fl u) = ∑ d, ((MA d) u) u -/ exact Fintype.sum_equiv flp _ _ fun i => wfl (wtn _ _ le_rfl) (wtn _ _ le_rfl) (by simp [fl2]) u u
lemma MHf (u) : MH (Fl u) (Fl u) = MH u u := by
  have a (i j) : MV i j (Fl u) (Fl u) = MV (flp i) (flp j) u u := wfl (wte _ _) (wte _ _) (by simp [fl2]) u u
  have s (i j) : MV i j u u = MV j i u u := by simp only [MV,LinearMap.compl₁₂_apply,wB_eq]; congr 1; ext; /-> x✝ : Cf  ⊢ ‖x✝ i - x✝ j‖⁻¹ * (↑(io u) x✝ * ↑(io u) x✝) = ‖x✝ j - x✝ i‖⁻¹ * (↑(io u) x✝ * ↑(io u) x✝) -/ rw [norm_sub_rev]
  have b (i) : M1 i (Fl u) (Fl u) = M1 (flp i) u u := by
    have k (v : Space) : I0 (de (Pi.single i v) (Fl u)) (de (Pi.single i v) (Fl u)) = I0 (de (Pi.single (flp i) v) u) (de (Pi.single (flp i) v) u) := by
      symm; rw [I0,wB_eq,←ifl]; simp only [wB_eq,de_v,Fl_v,dvfl,Pi.single_comp_equiv]; /-> ⊢ ∫ (x : Cf), 1 * (dv (Pi.single (flp i) v) (↑u) (x ∘ ⇑flp) * dv (Pi.single (flp i) v) (↑u) (x ∘ ⇑flp)) = ∫ (x : Cf), 1 * (dv (Pi.single ((Equiv.symm flp) i) v) (↑u) (x ∘ ⇑flp) * dv (Pi.single ((Equiv.symm flp) i) v) (↑u) (x ∘ ⇑flp)) -/ rfl
    simp only [M1,LinearMap.sub_apply,LinearMap.add_apply,LinearMap.smul_apply,LinearMap.sum_apply,LinearMap.compl₁₂_apply,k,MIf,fun a => wfl (wtn i a one_le_two) (wtn (flp i) a one_le_two) (by simp [fl2]) u u]
  simp only [MH,LinearMap.sub_apply,LinearMap.add_apply,LinearMap.smul_apply,LinearMap.sum_apply,a,b,MIf]
  --> ⊢ ∑ x, ((M1 (flp x)) u) u + ((MV (flp 0) (flp 1)) u) u + ((MV (flp 2) (flp 3)) u) u + ((MV (flp 0) (flp 2)) u) u + ((MV (flp 0) (flp 3)) u) u + ((MV (flp 1) (flp 2)) u) u + ((MV (flp 1) (flp 3)) u) u - 9.68 • (MI u) u = ∑ d, ((M1 d) u) u + ((MV 0 1) u) u + ((MV 2 3) u) u + ((MV 0 2) u) u + ((MV 0 3) u) u + ((MV 1 2) u) u + ((MV 1 3) u) u - 9.68 • (MI u) u
  rw [Equiv.sum_comp flp fun i => M1 i u u,show flp 0=2 from rfl,show flp 1=3 from rfl,show flp 2=0 from rfl,show flp 3=1 from rfl]; /-> ⊢ ∑ i, ((M1 i) u) u + ((MV 2 3) u) u + ((MV 0 1) u) u + ((MV 2 0) u) u + ((MV 2 1) u) u + ((MV 3 0) u) u + ((MV 3 1) u) u - 9.68 • (MI u) u = … -/ linarith [s 2 0,s 2 1,s 3 0,s 3 1]
lemma Paf {u} (h : u ∈ Pa) : Fl u ∈ Pa := fun x =>
  ⟨Eq.trans (congrArg u.1 (by ext1 i; fin_cases i <;> rfl)) (h (x∘flp)).2,Eq.trans (congrArg u.1 (by ext1 i; fin_cases i <;> rfl)) (h (x∘flp)).1⟩
lemma MI_eq (u v) : MI u v = ∫ x, u.1 x*v.1 x := (hi0 (io u) (io v)).2.symm
lemma MIp (u) : 0 ≤ MI u u := wB_p wt1 (by simp) (io u)
lemma MIs (u v) : MI u v = MI v u := wB_s wt1 (io u) (io v)
lemma mean_eq (u : NS Cf) : mean (fun x => ∑ i, 1/‖x i-!₂[0,0,1.924]‖^2) u.1 = MO u u :=
  ((HI.sum univ fun i => hiw (wtn i (ce 0) le_rfl) (io u) (io u)).to (fun x => by simp [sum_mul,ce,zv,Rz,sq]) (by simp [MO,MA])).2
lemma MOp (u) : 0 ≤ MO u u := by rw [←mean_eq,mean]; /-> ⊢ 0 ≤ ∫ (x : Fin 4 → Space), (∑ i, 1 / ‖x i - !₂[0, 0, 1.924]‖ ^ 2) * ↑u x ^ 2 -/ positivity
abbrev Mol := molecule 4 2 nuclei
lemma en_eq (u : NS Cf) : Mol.energy u.1 = MH u u+nuclearRepulsion nuclei*MI u u := by
  have V (i j) : HI _ (MV i j u u) := hiw (wte i j) (io u) (io u)
  --> V : ∀ (i j : Fin 4), HI (fun x => ‖x i - x j‖⁻¹ * (↑(io u) x * ↑(io u) x)) (((MV i j) u) u)
  refine (((HI.sum univ fun i => ((HI.sum univ fun k => hi0 (de (Pi.single i (ee k) : Cf) u) (de (Pi.single i (ee k) : Cf) u)).cm (1/2)).sub (HI.sum (range 4) fun a => (hiw (wtn i (ce a) one_le_two) (io u) (io u)).cm (Zn a))).add (V 0 1) |>.add (V 2 3) |>.add (V 0 2) |>.add (V 0 3) |>.add (V 1 2) |>.add (V 1 3) |>.add ((hi0 (io u) (io u)).cm (nuclearRepulsion nuclei))).to (fun x => ?_) ?_).2
  --> x : Cf  ⊢ (long)
  · simp only [molecule]; generalize nuclearRepulsion nuclei=N
    --> N : ℝ  ⊢ (long)
    simp only [kinetic,coulomb,Fin.sum_univ_four,Fin.sum_univ_three,show Iio (0:Fin 4)=∅ by decide,show Iio (1:Fin 4)={0} by decide,show Iio (2:Fin 4)={0,1} by decide,show Iio (3:Fin 4)={0,1,2} by decide]
    simp [nuclei,sum_range_succ,ce,zv,Rz,Zn,dv,ee,norm_sub_rev (x _) (x 0),norm_sub_rev (x 2) (x 1),norm_sub_rev (x 3) (x 1),norm_sub_rev (x 3) (x 2)]; ring
  --> ⊢ … = ∑ i, (1 / 2 * ∑ i_1, (I0 ((de (Pi.single i (ee i_1))) u)) ((de (Pi.single i (ee i_1))) u) - ∑ i_1 ∈ range 4, Zn i_1 * ((wB ⋯) (io u)) (io u)) + ((MV 0 1) u) u + ((MV 2 3) u) u + ((MV 0 2) u) u + ((MV 0 3) u) u + ((MV 1 2) u) u + ((MV 1 3) u) u + nuclearRepulsion nuclei * (I0 (io u)) (io u)
  · simp [MH,M1,MI,Fin.sum_univ_four]; ring
def Cv (f : ℕ → DS Cf) (u : DS Cf) := (∀ x, Tendsto (fun n => (f n).1 x) atTop (𝓝 (u.1 x))) ∧ ∃ g, Dec g ∧ ∀ n x, |(f n).1 x| ≤ g x
lemma Cv.w {f u w} (h : Cv f u) (k : Wt w) : Tendsto (fun n => wB k (f n) (f n)) atTop (𝓝 (wB k u u)) := by
  obtain ⟨a,g,d,b⟩ := h
  --> a : ∀ (x : Cf), Tendsto (fun n => ↑(f n) x) atTop (𝓝 (↑u x));  g : Cf → ℝ;  d : Dec g
  --> b : ∀ (n : ℕ) (x : Cf), |↑(f n) x| ≤ g x
  refine tendsto_integral_of_dominated_convergence _ (fun n => (k.i _ _).1) (k _ (d.mul d)).norm (fun n => .of_forall fun x => ?_) (.of_forall fun x => ((a x).mul (a x)).const_mul _)
  --> n : ℕ;  x : Cf  ⊢ ‖w x * (↑(f n) x * ↑(f n) x)‖ ≤ ‖w x * (g x * g x)‖
  have := (b n x).trans (le_abs_self _); simp only [norm_mul,norm_eq_abs]; /-> this : |↑(f n) x| ≤ |g x|  ⊢ |w x| * (|↑(f n) x| * |↑(f n) x|) ≤ |w x| * (|g x| * |g x|) -/ grw [this,this]
lemma Dec.ab {f : Cf → ℝ} (h : Dec f) (c : ℝ) : Dec fun x => c*|f x| := (Tm.const c).mulD ⟨h.1.abs,by simpa using h.2⟩
lemma cutoff (E : ℝ) (h : ∀ ψ, Mol.IsState ψ → E+nuclearRepulsion nuclei ≤ Mol.energy ψ) (u) (hu : u ∈ Pa) : E*MI u u ≤ MH u u := by
  have base (u) (hu : u ∈ Pa) (c : HasCompactSupport u.1) : E*MI u u ≤ MH u u := by
    obtain z|p := (MIp u).eq_or_lt
    --> z : 0 = (MI u) u
    · have := (integral_eq_zero_iff_of_nonneg (fun x => mul_self_nonneg (u.1 x)) (hi0 (io u) (io u)).1).1 (by rw [←MI_eq,z])
      --> this : (fun x => ↑u x * ↑u x) =ᵐ[volume] 0
      have := (Continuous.ae_eq_iff_eq _ ((nn u).2.1.mul (nn u).2.1).1 continuous_zero).1 this
      --> this : (fun x => ↑u x * ↑u x) = 0
      simp [show u=0 by ext x; /-> x : Cf  ⊢ ↑u x = ↑0 x -/ simpa using congrFun this x]
    --> p : 0 < (MI u) u
    let v := (√(MI u u))⁻¹•u
    have e (B : MF) : B v v = B u u/MI u u := by simp [v]; field_simp; rw [sq_sqrt p.le]; /-> ⊢ (B u) u * (MI u) u = (MI u) u * (B u) u -/ ring
    have n : MI v v=1 := by rw [e,div_self p.ne']
    have := h v.1 ⟨(nn v).1,c.mul_left,(Pa_iff v).1 (Pa.smul_mem _ hu),by simp only [sq,←MI_eq,n]⟩
    --> this : E + nuclearRepulsion nuclei ≤ Mol.energy ↑v
    rw [en_eq,n,e] at this; rw [←le_div_iff₀ p]; /-> this : E + nuclearRepulsion nuclei ≤ (MH u) u / (MI u) u + nuclearRepulsion nuclei * 1  ⊢ E ≤ (MH u) u / (MI u) u -/ linarith
  obtain ⟨χ,c1,c2,c3,c4⟩ : ∃ χ : Cf → ℝ, ContDiff ℝ (⊤:ℕ∞) χ ∧ HasCompactSupport χ ∧ χ 0=1 ∧ ∀ (σ : Equiv.Perm (Fin 4)) x, χ (x∘σ)=χ x := by
    let b : ContDiffBump (0:Space) := default
    refine ⟨fun x => ∏ i, b (x i),contDiff_prod fun i _ => b.contDiff.comp (by fun_prop),.intro (isCompact_univ_pi fun _ => b.hasCompactSupport) fun x n => ?_,by simp [b.one_of_mem_closedBall (Metric.mem_closedBall_self b.rIn_pos.le)],fun σ x => Equiv.prod_comp σ fun i => b (x i)⟩
    --> x : Cf;  n : x ∉ Set.univ.pi fun x => tsupport ↑b  ⊢ ∏ i, ↑b (x i) = 0
    simp only [Set.mem_univ_pi,not_forall] at n; obtain ⟨i,n⟩ := n
    --> i : Fin 4;  n : x i ∉ tsupport ↑b
    exact prod_eq_zero (mem_univ i) (image_eq_zero_of_notMem_tsupport n)
  obtain ⟨s,-,s1,s0⟩ := exists_seq_strictAnti_tendsto' (zero_lt_one' ℝ)
  --> s : ℕ → ℝ;  s1 : ∀ (n : ℕ), s n ∈ Set.Ioo 0 1;  s0 : Tendsto s atTop (𝓝 0)
  have N := Nice.cs c1 c2
  --> N : Nice χ
  have K (n) : HasCompactSupport fun x => χ (s n•x)*u.1 x := (c2.comp_smul (s1 n).1.ne').mul_right
  let f (n) : NS Cf := ⟨fun x => χ (s n•x)*u.1 x,Nice.cs ((c1.comp (by fun_prop)).mul (nn u).1) (K n)⟩
  have T {g : Cf → ℝ} (h : Dec g) (x : Cf) : Tendsto (fun n => g (s n•x)) atTop (𝓝 (g 0)) := h.1.continuousAt.tendsto.comp (by simpa using s0.smul_const x)
  obtain ⟨C,hC⟩ := N.2.1.bd
  --> C : ℝ;  hC : ∀ (x : Cf), |χ x| ≤ C
  have a : Cv (fun n => io (f n)) (io u) := ⟨fun x => by simpa [c3,f] using (T N.2.1 x).mul_const (u.1 x),_,(nn u).2.1.ab C,fun n x => by simp only [io_v,f,abs_mul]; /-> n : ℕ;  x : Cf  ⊢ |χ (s n • x)| * |↑u x| ≤ C * |↑u x| -/ grw [hC]⟩
  have b (v) : Cv (fun n => de v (f n)) (de v u) := by
    have e (n x) : dv v (f n).1 x = s n*dv v χ (s n•x)*u.1 x+χ (s n•x)*dv v u.1 x := by
      refine LD.dv (LD.mul (f:=fun x => χ (s n•x)) ?_ (ld (nn u).df _ _)) (nn _).df
      --> ⊢ LD v x (fun x => χ (s n • x)) (s n * dv v χ (s n • x))
      simpa [LD,dv,smul_comm (s n)] using ld N.df (s n•v) (s n•x)
    obtain ⟨D,hD⟩ := (N.2.2 v).bd
    --> D : ℝ;  hD : ∀ (x : Cf), |dv v χ x| ≤ D
    refine ⟨fun x => ?_,_,((nn u).2.1.ab D).add (((nn u).2.2 v).ab C),fun n x => ?_⟩ <;> simp only [de_v,e]
    --> x : Cf
    --> ⊢ Tendsto (fun n => s n * dv v χ (s n • x) * ↑u x + χ (s n • x) * dv v (↑u) x) atTop (𝓝 (dv v (↑u) x))
    · simpa [c3] using ((s0.mul (T (N.2.2 v) x)).mul_const (u.1 x)).add ((T N.2.1 x).mul_const (dv v u.1 x))
    --> n : ℕ;  x : Cf
    --> ⊢ |s n * dv v χ (s n • x) * ↑u x + χ (s n • x) * dv v (↑u) x| ≤ D * |↑u x| + C * |dv v (↑u) x|
    · grw [abs_add_le]; simp only [abs_mul]; /-> ⊢ |s n| * |dv v χ (s n • x)| * |↑u x| + |χ (s n • x)| * |dv v (↑u) x| ≤ D * |↑u x| + C * |dv v (↑u) x| -/ grw [show |s n| ≤ 1 by rw [abs_of_pos (s1 n).1]; exact (s1 n).2.le,one_mul,hD,hC]
  refine le_of_tendsto_of_tendsto' ((a.w wt1).const_mul E) (g:=fun n => MH (f n) (f n)) ?_ fun n => base (f n) (fun x => ?_) (K n)
  --> ⊢ Tendsto (fun n => (MH (f n)) (f n)) atTop (𝓝 ((MH u) u))
  · simp only [MH,M1,MV,MI,I0,LinearMap.sub_apply,LinearMap.add_apply,LinearMap.smul_apply,LinearMap.sum_apply,LinearMap.compl₁₂_apply,smul_eq_mul]
    exact (tendsto_finset_sum _ fun i _ => (((tendsto_finset_sum _ fun k _ => (b _).w _).const_mul _).add ((a.w _).const_mul _)).sub (tendsto_finset_sum _ fun k _ => (a.w _).const_mul _)).add (a.w _) |>.add (a.w _) |>.add (a.w _) |>.add (a.w _) |>.add (a.w _) |>.add (a.w _) |>.sub ((a.w _).const_mul _)
  --> n : ℕ;  x : Fin 4 → Space
  --> ⊢ ↑(f n) (x ∘ ⇑(Equiv.swap 0 1)) = -↑(f n) x ∧ ↑(f n) (x ∘ ⇑(Equiv.swap 2 3)) = -↑(f n) x
  · have e (σ : Equiv.Perm (Fin 4)) : χ (s n•(x∘σ)) = χ (s n•x) := c4 σ (s n•x)
    simp [f,hu x,e]
lemma YTz (x) : YT 0 x = fun _ _ _ _ => 0 := by ext; /-> x✝³ x✝² x✝¹ x✝ : ℕ  ⊢ YT 0 x x✝³ x✝² x✝¹ x✝ = 0 -/ simp [YT]
lemma Ean {i j a b} (h : i≠j) (p : a<M) (q : b<M) (u : DS Cf) (k : ∀ x, u.1 (x∘Equiv.swap i j) = -u.1 x) : Ee i b (Ee j a u) = -Ee i a (Ee j b u) := by
  ext x; have : slp h.symm x u = -slp h x u := by
    --> x : Cf
    ext t; refine Eq.trans (congrArg u.1 ?_) (k _); ext1 l; simp only [comp,update_apply,Equiv.swap_apply_def]; /-> t : Space × Space;  l : Fin 4  ⊢ (if l = i then t.2 else if l = j then t.1 else x l) = if (if l = i then j else if l = j then i else l) = j then t.2 else if (if l = i then j else if l = j then i else l) = i then t.1 else x (if l = i then j else if l = j then i else l) -/ grind
  --> x : Cf  ⊢ ↑((Ee i b) ((Ee j a) u)) x = ↑(-(Ee i a) ((Ee j b) u)) x
  simp [Ee_r,p,q,TT2 h,U0s h b a,this]
def p0 (x : Cf) := (pr 0 0 0 0).1 x
variable (H : Facts)
include H
lemma TTp {a n} (p : a<M) (q : n<M) (i b) (u : DS Cf) (v : ℕ → DS Cf) (h : ∀ x, ∃ r, (∀ t, u.1 (update x i t) = (pp n).1 t*r) ∧ (v b).1 x = (pp b).1 (x i)*r) : TT i b a u = if a=n then v b else 0 := by
  ext x; obtain ⟨r,e,f⟩ := h x; simp only [TT_v,mm_eq,e,←mul_assoc,integral_mul_const,←FS_eq,pp_on H p q]; /-> x : Cf;  r : ℝ;  e : ∀ (t : Space), ↑u (update x i t) = ↑(pp n) t * r;  f : ↑(v b) x = ↑(pp b) (x i) * r  ⊢ (↑(pp b) (x i) * if a = n then 1 else 0) * r = ↑(if a = n then v b else 0) x -/ split_ifs <;> simp [f]
lemma Eep {a n} (q : n<M) (i) (v : ℕ → DS Cf) (h : ∀ x, ∃ r, ∀ n t, (v n).1 (update x i t) = (pp n).1 t*r) : Ee i a (v n) = if a=n then v 0 else 0 := by
  have T {a} (p : a<M) (b) := TTp H p q i b (v n) v fun x => (h x).imp fun r e => ⟨e n,by simpa using e b (x i)⟩
  --> T : ∀ {a : ℕ}, a < M → ∀ (b : ℕ), (TT i b a) (v n) = if a = n then v b else 0
  by_cases p : a<M; /-> p : a < M -/ rw [Ee_r p,T p]
  --> p : ¬a < M
  rw [Ee,if_neg p,if_neg (by omega),LinearMap.sub_apply,LinearMap.sum_apply,sum_congr rfl fun b l => T (mem_range.1 l) b]; /-> ⊢ (1 (v n) - ∑ b ∈ range M, if b = n then v b else 0) = 0 -/ simp [q]
lemma Ep {n} (q : n<M) (e a b c) : (Ee 0 e (io (pr n a b c)) = if e=n then io (pr 0 a b c) else 0) ∧ (Ee 1 e (io (pr a n b c)) = if e=n then io (pr a 0 b c) else 0) ∧ (Ee 2 e (io (pr a b n c)) = if e=n then io (pr a b 0 c) else 0) ∧ (Ee 3 e (io (pr a b c n)) = if e=n then io (pr a b c 0) else 0) := by
  let R (x : Cf) (i j k) := (pp a).1 (x i)*(pp b).1 (x j)*(pp c).1 (x k)
  refine ⟨Eep H q _ (fun n => io (pr n a b c)) fun x => ⟨R x 1 2 3,?_⟩,Eep H q _ (fun n => io (pr a n b c)) fun x => ⟨R x 0 2 3,?_⟩,Eep H q _ (fun n => io (pr a b n c)) fun x => ⟨R x 0 1 3,?_⟩,Eep H q _ (fun n => io (pr a b c n)) fun x => ⟨R x 0 1 2,?_⟩⟩ <;> intros <;> simp [pr_v,R] <;> ring
lemma YTp {a b c d} (p : a<M) (q : b<M) (r : c<M) (s : d<M) (x e f g h) : YT (pr a b c d) x e f g h = if e=a then if f=b then if g=c then if h=d then p0 x else 0 else 0 else 0 else 0 := by
  simp only [YT,(Ep H p _ _ _ _).1,(Ep H q _ _ _ _).2.1,(Ep H r _ _ _ _).2.2.1,(Ep H s _ _ _ _).2.2.2,apply_ite (Ee _ _),map_zero]; /-> ⊢ ↑(if h = d then if g = c then if f = b then if e = a then io (pr 0 0 0 0) else 0 else 0 else 0 else 0) x = … -/ split_ifs <;> rfl
lemma ztM (s) (t : ℝ) (i) : Ee i M (io (t•zt s)) = 0 := by
  simp only [zt,map_smul,map_sum]; refine smul_eq_zero_of_right _ (sum_eq_zero fun a p => sum_eq_zero fun b q => sum_eq_zero fun c r => sum_eq_zero fun d s => ?_)
  --> a : ℕ;  p : a ∈ range M;  b : ℕ;  q : b ∈ range M;  c : ℕ;  r : c ∈ range M;  d : ℕ;  s : d ∈ range M
  --> ⊢ gt s✝ a b c d • (Ee i M) (io (pr a b c d)) = 0
  rw [mem_range] at p q r s
  --> p : a < M;  q : b < M;  r : c < M;  s : d < M
  fin_cases i <;> simp [Ep H p,Ep H q,Ep H r,Ep H s,p.ne',q.ne',r.ne',s.ne']
lemma YTs (s) (t : ℝ) (x) : YT (t•zt s) x = fun a b c d => t*p0 x*gt s a b c d := by
  ext e f g h; trans t*s4 M fun a b c d => gt s a b c d*YT (pr a b c d) x e f g h
  --> e f g h : ℕ
  --> ⊢ YT (t • zt s) x e f g h = t * s4 M fun a b c d => gt s a b c d * YT (pr a b c d) x e f g h
  · simp [YT,zt,s4]
  --> e f g h : ℕ
  --> ⊢ (t * s4 M fun a b c d => gt s a b c d * YT (pr a b c d) x e f g h) = t * p0 x * gt s e f g h
  rw [s4c fun a p b q c r d s => by rw [YTp H p q r s]]; simp only [s4,mul_ite,mul_zero,sum_ite_irrel,sum_const_zero,sum_ite_eq,mem_range]
  --> ⊢ (if e < M then if f < M then if g < M then if h < M then t * (gt s e f g h * p0 x) else 0 else 0 else 0 else 0) = t * p0 x * gt s e f g h
  split_ifs; ring; /-> h✝³ : e < M;  h✝² : f < M;  h✝¹ : g < M;  h✝ : ¬h < M  ⊢ 0 = t * p0 x * gt s e f g h -/ all_goals rw [gt0 s (by omega)]; ring
lemma ip0 : HI (fun x => p0 x*p0 x) 1 := ⟨(hi0 (io (pr 0 0 0 0)) (io (pr 0 0 0 0))).1,by
  --> ⊢ ∫ (x : Cf), (fun x => p0 x * p0 x) x = 1
  have := integral_fintype_prod_volume_eq_prod fun _ : Fin 4 => rho
  --> this : ∫ (x : Fin 4 → Space), ∏ i, rho (x i) = ∏ i, ∫ (x : Space), rho x
  rw [irho H,prod_const_one] at this; rw [←this]; congr 1; ext; simp only [Fin.prod_univ_four,p0,pr_v,rho]; /-> this : ∫ (x : Fin 4 → Space), ∏ i, rho (x i) = 1;  x✝ : Cf  ⊢ ↑(pp 0) (x✝ 0) * ↑(pp 0) (x✝ 1) * (↑(pp 0) (x✝ 2) * ↑(pp 0) (x✝ 3)) * (↑(pp 0) (x✝ 0) * ↑(pp 0) (x✝ 1) * (↑(pp 0) (x✝ 2) * ↑(pp 0) (x✝ 3))) = ↑(pp 0) (x✝ 0) * ↑(pp 0) (x✝ 0) * (↑(pp 0) (x✝ 1) * ↑(pp 0) (x✝ 1)) * (↑(pp 0) (x✝ 2) * ↑(pp 0) (x✝ 2)) * (↑(pp 0) (x✝ 3) * ↑(pp 0) (x✝ 3)) -/ ring⟩
lemma YTr {a b c d} (p : a<M) (q : b<M) (r : c<M) (s : d<M) (u x) : YT u x a b c d = p0 x*MI u (pr a b c d) := by
  obtain ⟨K,e⟩ : ∃ K, ∀ x, YT u x a b c d = p0 x*K := ⟨∫ t, (pp a).1 t*∫ v, (pp b).1 v*∫ w, (pp c).1 w*∫ z, (pp d).1 z*u.1 ![t,v,w,z],fun x => by
    --> ⊢ YT u x a b c d = p0 x * ∫ (t : Space), ↑(pp a) t * ∫ (v : Space), ↑(pp b) v * ∫ (w : Space), ↑(pp c) w * ∫ (z : Space), ↑(pp d) z * ↑u ![t, v, w, z]
    have e (t v w z) : update (update (update (update x 0 t) 1 v) 2 w) 3 z = ![t,v,w,z] := by ext1 i; /-> i : Fin 4  ⊢ update (update (update (update x 0 t) 1 v) 2 w) 3 z i = ![t, v, w, z] i -/ fin_cases i <;> simp
    simp only [YT,Ee_r,p,q,r,s,TT_v,mm_eq,e,←integral_const_mul]; (iterate 4 (congr 1; ext)); simp [p0,pr_v]; /-> x✝³ x✝² x✝¹ x✝ : Space  ⊢ ↑(pp 0) (x 0) * (↑(pp a) x✝³ * (↑(pp 0) (x 1) * (↑(pp b) x✝² * (↑(pp 0) (x 2) * (↑(pp c) x✝¹ * (↑(pp 0) (x 3) * (↑(pp d) x✝ * ↑u ![x✝³, x✝², x✝¹, x✝]))))))) = ↑(pp 0) (x 0) * ↑(pp 0) (x 1) * (↑(pp 0) (x 2) * ↑(pp 0) (x 3)) * (↑(pp a) x✝³ * (↑(pp b) x✝² * (↑(pp c) x✝¹ * (↑(pp d) x✝ * ↑u ![x✝³, x✝², x✝¹, x✝])))) -/ ring⟩
  rw [e,(liftI H u (pr a b c d)).eq ((ip0 H).cm K) fun x => by simp [ip,s4,YTp H p q r s,p.le,q.le,r.le,s.le,e]; ring,mul_one]
lemma YTy {u s} (h : u ∈ Pa) (f : Fl u = s•u) (x) : Sy M s (YT u x) := by
  refine ⟨fun a b c d p q => ?_,fun a b c d p q => ?_,fun a b c d p q r t => ?_⟩
  --> a b c d : ℕ;  p : a < M;  q : b < M  ⊢ YT u x b a c d = -YT u x a b c d
  · have e (a b) : YT u x a b c d = (Ee 2 c (Ee 3 d (Ee 0 a (Ee 1 b (io u))))).1 x := by simp (disch:=decide) only [Ecm,YT]
    rw [e,e,Ean (by decide) p q (io u) fun x => (h x).1]; /-> ⊢ ↑((Ee 2 c) ((Ee 3 d) (-(Ee 0 a) ((Ee 1 b) (io u))))) x = -↑((Ee 2 c) ((Ee 3 d) ((Ee 0 a) ((Ee 1 b) (io u))))) x -/ simp
  --> a b c d : ℕ;  p : c < M;  q : d < M  ⊢ YT u x a b d c = -YT u x a b c d
  · rw [YT,YT,Ean (by decide) p q (io u) fun x => (h x).2]; /-> ⊢ ↑((Ee 0 a) ((Ee 1 b) (-(Ee 2 c) ((Ee 3 d) (io u))))) x = -↑((Ee 0 a) ((Ee 1 b) ((Ee 2 c) ((Ee 3 d) (io u))))) x -/ simp
  --> a b c d : ℕ;  p : a < M;  q : b < M;  r : c < M;  t : d < M  ⊢ YT u x c d a b = s * YT u x a b c d
  · rw [YTr H r t p q,YTr H p q r t,←MIf,f,show Fl (pr c d a b)=pr a b c d by ext; simp [Fl_v,pr_v,flp]; ring]; simp; /-> ⊢ p0 x * (s * (MI u) (pr a b c d)) = s * (p0 x * (MI u) (pr a b c d)) -/ ring
lemma zty {s} (h : s=0 ∨ s=1 ∨ s=4 ∨ s=5 ∨ s=9) : zt s ∈ Pa ∧ Fl (zt s) = zt s := by
  have G := ysy H h
  --> G : ∀ (a b c d : ℕ), gt s b a c d = -gt s a b c d ∧ gt s a b d c = -gt s a b c d ∧ gt s c d a b = gt s a b c d
  refine ⟨fun x => ⟨?_,?_⟩,?_⟩
  --> x : Fin 4 → Space  ⊢ ↑(zt s) (x ∘ ⇑(Equiv.swap 0 1)) = -↑(zt s) x
  · rw [zt_v,zt_v,←neg_one_mul,ip,s12,ip,s4m]; /-> ⊢ (s4 M fun a b c d => gt s b a c d * ↑(pr b a c d) (x ∘ ⇑(Equiv.swap 0 1))) = s4 M fun a b c d => -1 * (gt s a b c d * ↑(pr a b c d) x) -/ exact s4c fun a _ b _ c _ d _ => by rw [(G a b c d).1,pr_v,pr_v]; simp [Equiv.swap_apply_def,-mul_eq_mul_left_iff]; /-> a : ℕ;  x✝³ : a < M;  b : ℕ;  x✝² : b < M;  c : ℕ;  x✝¹ : c < M;  d : ℕ;  x✝ : d < M  ⊢ gt s a b c d * (↑(pp b) (x 1) * ↑(pp a) (x 0) * (↑(pp c) (x 2) * ↑(pp d) (x 3))) = gt s a b c d * (↑(pp a) (x 0) * ↑(pp b) (x 1) * (↑(pp c) (x 2) * ↑(pp d) (x 3))) -/ ring
  --> x : Fin 4 → Space  ⊢ ↑(zt s) (x ∘ ⇑(Equiv.swap 2 3)) = -↑(zt s) x
  · rw [zt_v,zt_v,←neg_one_mul,ip,s34,ip,s4m]; /-> ⊢ (s4 M fun a b c d => gt s a b d c * ↑(pr a b d c) (x ∘ ⇑(Equiv.swap 2 3))) = s4 M fun a b c d => -1 * (gt s a b c d * ↑(pr a b c d) x) -/ exact s4c fun a _ b _ c _ d _ => by rw [(G a b c d).2.1,pr_v,pr_v]; simp [Equiv.swap_apply_def,-mul_eq_mul_left_iff]; /-> a : ℕ;  x✝³ : a < M;  b : ℕ;  x✝² : b < M;  c : ℕ;  x✝¹ : c < M;  d : ℕ;  x✝ : d < M  ⊢ gt s a b c d * (↑(pp a) (x 0) * ↑(pp b) (x 1) * (↑(pp d) (x 3) * ↑(pp c) (x 2))) = gt s a b c d * (↑(pp a) (x 0) * ↑(pp b) (x 1) * (↑(pp c) (x 2) * ↑(pp d) (x 3))) -/ ring
  --> ⊢ Fl (zt s) = zt s
  · ext x; simp only [Fl_v,zt_v]; rw [ip,sfl]; /-> x : Cf  ⊢ (s4 M fun a b c d => gt s c d a b * ↑(pr c d a b) (x ∘ ⇑flp)) = ip M (gt s) fun a b c d => ↑(pr a b c d) x -/ exact s4c fun a _ b _ c _ d _ => by rw [(G a b c d).2.2]; congr 1; /-> a : ℕ;  x✝³ : a < M;  b : ℕ;  x✝² : b < M;  c : ℕ;  x✝¹ : c < M;  d : ℕ;  x✝ : d < M  ⊢ ↑(pr c d a b) (x ∘ ⇑flp) = (fun a b c d => ↑(pr a b c d) x) a b c d -/ exact mul_comm _ _
lemma ztI (s r) : MI (zt s) (zt r) = dt s r := by
  simpa using (liftI H ((1:ℝ)•zt s) ((1:ℝ)•zt r)).eq ((ip0 H).cm (dt s r)) fun x => by rw [YTs H,YTs H,dt_eq,←ipN,mul_comm (ip _ _ _)]; s4e; /-> x : Cf;  a✝³ : a✝⁴ < M + 1;  a✝² : b✝ < M + 1;  a✝¹ : c✝ < M + 1;  a✝ : d✝ < M + 1  ⊢ 1 * p0 x * gt s a✝⁴ b✝ c✝ d✝ * (1 * p0 x * gt r a✝⁴ b✝ c✝ d✝) = p0 x * p0 x * (gt s a✝⁴ b✝ c✝ d✝ * gt r a✝⁴ b✝ c✝ d✝) -/ ring
lemma upper : MH (zt 9) (zt 9) ≤ Eu*dt 9 9 := by
  obtain ⟨W,-,w⟩ := exW H
  --> W : T4;  w : WV W
  obtain ⟨s,a,b⟩ := liftT H (n:=2) (by simp) w 0 _ (ztM H 9 1)
  --> s : ℝ;  a : HI (fun x => Tot 2 W (YT 0 x) (YT (1 • zt 9) x)) s
  --> b : s ≤ (MH 0) 0 - (MH (1 • zt 9)) (1 • zt 9) + 9.68 * ((MI 0) 0 - (MI (1 • zt 9)) (1 • zt 9)) + lam 2 * (MO (0 - 1 • zt 9)) (0 - 1 • zt 9)
  have := a.eq ((ip0 H).cm (ez 2 9)) fun x => by rw [YTz,YTs H,finU H]; /-> x : Cf  ⊢ (1 * p0 x) ^ 2 * ez 2 9 = ez 2 9 * (p0 x * p0 x) -/ ring
  --> this : s = ez 2 9 * 1
  simp [(F17 H).1,ztI H] at b; /-> b : s + 9.68 * dt 9 9 ≤ -(MH (zt 9)) (zt 9) -/ linarith [(F17 H).2.2.2]
lemma trip {u} (h : u ∈ Pa) (f : Fl u = (-1:ℝ)•u) : (Eu+0.001)*MI u u ≤ MH u u := by
  obtain ⟨W,g,w⟩ := exW H
  --> W : T4;  g : GW W;  w : WV W
  have := ((liftT H (n:=2) (by simp) w u 0 (by simp)).add ((liftI H u u).cm (om 2)).li).pos fun x => by rw [YTz]; /-> x : Cf  ⊢ 0 ≤ (Tot 2 W (YT u x) fun x x_1 x_2 x_3 => 0) + om 2 * ip (M + 1) (YT u x) (YT u x) -/ exact finT H g (YTy H h f x)
  --> this : 0 ≤ (MH u) u - (MH 0) 0 + 9.68 * ((MI u) u - (MI 0) 0) + lam 2 * (MO (u - 0)) (u - 0) + om 2 * (MI u) u
  simp [(F17 H).1] at this; /-> this : 0 ≤ (MH u) u + 9.68 * (MI u) u + om 2 * (MI u) u -/ nlinarith [(F17 H).2.1,MIp u]
lemma sing {u k t y z} (hk : k<2) (h : u ∈ Pa) (f : Fl u = u) (ht : MI u (zt (4*k)) = t*(dt (4*k) (4*k)-dt (4*k) (4*k+1))) (hz : z = t•zt (4*k+1)) (hy : y=u+z) :
    alp k*MI u u ≤ lam k*MO u u+MH y y-MH z z-Eu*(MI y y-MI z z) ∧ MI z z ≤ MI y y := by
  obtain ⟨W,g,w⟩ := exW H
  --> W : T4;  g : GW W;  w : WV W
  have Z := zty H (s:=4*k+1) (by omega)
  --> Z : zt (4 * k + 1) ∈ Pa ∧ Fl (zt (4 * k + 1)) = zt (4 * k + 1)
  have e : MI y (zt (4*k)) = t*dt (4*k) (4*k) := by simp [hy,hz,ht,MIs (zt (4*k+1)),ztI H]; /-> ⊢ t * (dt (4 * k) (4 * k) - dt (4 * k) (4 * k + 1)) + t * dt (4 * k) (4 * k + 1) = t * dt (4 * k) (4 * k) -/ ring
  have F (x) := finS H (Y:=YT y x) (Z:=YT z x) (t:=t*p0 x) hk g (YTy H (by rw [hy,hz]; exact Pa.add_mem h (Pa.smul_mem _ Z.1)) (by simp [hy,hz,f,Z.2]) x) (by rw [hz,YTs H]) (by
    --> x : Cf  ⊢ ip M (YT y x) (gt (4 * k)) = t * p0 x * dt (4 * k) (4 * k)
    rw [mul_right_comm,←e]; simp only [zt,map_sum,map_smul,sum_mul,smul_eq_mul]; /-> ⊢ ip M (YT y x) (gt (4 * k)) = ∑ x_1 ∈ range M, ∑ x_2 ∈ range M, ∑ x_3 ∈ range M, ∑ i ∈ range M, gt (4 * k) x_1 x_2 x_3 i * (MI y) (pr x_1 x_2 x_3 i) * p0 x -/ exact s4c fun a p b q c r d s => by rw [YTr H p q r s]; /-> a : ℕ;  p : a < M;  b : ℕ;  q : b < M;  c : ℕ;  r : c < M;  d : ℕ;  s : d < M  ⊢ p0 x * (MI y) (pr a b c d) * gt (4 * k) a b c d = gt (4 * k) a b c d * (MI y) (pr a b c d) * p0 x -/ ring)
  --> F : ∀ (x : Cf), 0 ≤ Tot k W (YT y x) (YT z x) + (-9.68 - Eu - alp k) * ip (M + 1) (YT y x) (YT y x) + 2 * alp k * ip (M + 1) (YT y x) (YT z x) + (9.68 + Eu - alp k) * ip (M + 1) (YT z x) (YT z x) ∧ ip (M + 1) (YT z x) (YT z x) ≤ ip (M + 1) (YT y x) (YT y x)
  refine ⟨?_,(liftI H z z).le (liftI H y y) fun x => (F x).2⟩
  --> ⊢ alp k * (MI u) u ≤ lam k * (MO u) u + (MH y) y - (MH z) z - Eu * ((MI y) y - (MI z) z)
  have := ((((liftT H (n:=k) (by omega) w y z (by rw [hz]; exact ztM H _ _)).add ((liftI H y y).cm _).li).add ((liftI H y z).cm _).li).add ((liftI H z z).cm _).li).pos fun x => (F x).1
  --> this : 0 ≤ (MH y) y - (MH z) z + 9.68 * ((MI y) y - (MI z) z) + lam k * (MO (y - z)) (y - z) + (-9.68 - Eu - alp k) * (MI y) y + 2 * alp k * (MI y) z + (9.68 + Eu - alp k) * (MI z) z
  have d : y-z=u := by rw [hy]; /-> ⊢ u + z - z = u -/ abel
  rw [d] at this; rw [show MI u u=MI y y-2*MI y z+MI z z by simp [←d,MIs z y]; ring]; /-> this : 0 ≤ … + lam k * (MO u) u + (-9.68 - Eu - alp k) * (MI y) y + 2 * alp k * (MI y) z + (9.68 + Eu - alp k) * (MI z) z  ⊢ alp k * ((MI y) y - 2 * (MI y) z + (MI z) z) ≤ … -/ linarith
lemma key {k} (hk : k<2) (E : ℝ) (P : ∀ u ∈ Pa, E*MI u u ≤ MH u u) {δ : ℝ} (hd : 0<δ) : ∃ C>0, ∀ u ∈ Pa, alp k*MI u u ≤ lam k*MO u u+δ*MI u u+C*(MH u u-E*MI u u) := by
  have U : E ≤ Eu := le_of_mul_le_mul_right (by simpa only [ztI H] using (P _ (zty H (s:=9) (by simp)).1).trans (upper H)) (F17 H).2.2.1
  let B : MF := MH-E•MI
  have Be (u) : MH u u = B u u+E*MI u u := by simp [B]
  have Bp (u) (h : u ∈ Pa) : 0 ≤ B u u := by linarith [P u h,Be u]
  clear_value B
  have Z := (zty H (s:=4*k+1) (by omega)).1
  --> Z : zt (4 * k + 1) ∈ Pa
  obtain ⟨C,c0,S⟩ : ∃ C>0, ∀ u ∈ Pa, Fl u=u → alp k*MI u u ≤ lam k*MO u u+δ*MI u u+C*B u u := by
    have d := sub_pos.2 (F18 H k hk).2.2.2.1
    --> d : 0 < dt (4 * k) (4 * k) - dt (4 * k) (4 * k + 1)
    set D := dt (4*k) (4*k)-dt (4*k) (4*k+1) with hD
    obtain ⟨η,n0,n1⟩ := exists_pos_mul_lt hd (MI (zt (4*k)) (zt (4*k))/D^2*B (zt (4*k+1)) (zt (4*k+1)))
    --> η : ℝ;  n0 : 0 < η
    --> n1 : (MI (zt (4 * k))) (zt (4 * k)) / D ^ 2 * (B (zt (4 * k + 1))) (zt (4 * k + 1)) * η < δ
    refine ⟨1+1/η,by positivity,fun u h f => ?_⟩
    --> u : ↥(NS Cf);  h : u ∈ Pa;  f : Fl u = u
    --> ⊢ alp k * (MI u) u ≤ lam k * (MO u) u + δ * (MI u) u + (1 + 1 / η) * (B u) u
    obtain ⟨a,b⟩ := sing H hk h f (div_mul_cancel₀ _ d.ne').symm rfl rfl
    --> b : (MI (((MI u) (zt (4 * k)) / D) • zt (4 * k + 1))) (((MI u) (zt (4 * k)) / D) • zt (4 * k + 1)) ≤ (MI (u + ((MI u) (zt (4 * k)) / D) • zt (4 * k + 1))) (u + ((MI u) (zt (4 * k)) / D) • zt (4 * k + 1))
    have z := Pa.smul_mem (MI u (zt (4*k))/D) Z
    --> z : ((MI u) (zt (4 * k)) / D) • zt (4 * k + 1) ∈ Pa
    generalize hz : (MI u (zt (4*k))/D)•zt (4*k+1)=v at a b z
    --> v : ↥(NS Cf);  hz : ((MI u) (zt (4 * k)) / D) • zt (4 * k + 1) = v
    --> a : alp k * (MI u) u ≤ lam k * (MO u) u + (MH (u + v)) (u + v) - (MH v) v - Eu * ((MI (u + v)) (u + v) - (MI v) v)
    --> b : (MI v) v ≤ (MI (u + v)) (u + v);  z : v ∈ Pa
    have l : η*B v v ≤ δ*MI u u := by
      have c := LinearMap.BilinForm.apply_mul_apply_le_of_forall_zero_le MI MIp u (zt (4*k)); rw [MIs _ u] at c
      --> c : (MI u) (zt (4 * k)) * (MI u) (zt (4 * k)) ≤ (MI u) u * (MI (zt (4 * k))) (zt (4 * k))
      have := Bp _ Z; have := MIp u
      --> this✝ : 0 ≤ (B (zt (4 * k + 1))) (zt (4 * k + 1));  this : 0 ≤ (MI u) u
      calc _ = MI u (zt (4*k))*MI u (zt (4*k))*(η/D^2*B (zt (4*k+1)) (zt (4*k+1))) := by simp [←hz]; /-> ⊢ η * ((MI u) (zt (4 * k)) / D * ((MI u) (zt (4 * k)) / D * …)) = (MI u) (zt (4 * k)) * (MI u) (zt (4 * k)) * (η / D ^ 2 * (B (zt (4 * k + 1))) (zt (4 * k + 1))) -/ ring
        _ ≤ _ := by grw [c,←n1]; apply le_of_eq; /-> ⊢ (MI u) u * (MI (zt (4 * k))) (zt (4 * k)) * … = (MI (zt (4 * k))) (zt (4 * k)) / D ^ 2 * (B (zt (4 * k + 1))) (zt (4 * k + 1)) * η * (MI u) u -/ ring
    have p : 0 ≤ (1+1/η)*B u u+η*B v v+B v v-B (u+v) (u+v) := (div_nonneg (Bp _ (Pa.sub_mem h (Pa.smul_mem η z))) n0.le).trans_eq (by simp; field_simp; /-> ⊢ (B u) u - η * (B u) v - η * ((B v) u - η * (B v) v) = (B u) u * (η + 1) + η ^ 2 * (B v) v + η * (B v) v - η * ((B u) u + (B u) v + ((B v) u + (B v) v)) -/ ring)
    rw [Be,Be] at a; /-> a : alp k * (MI u) u ≤ lam k * (MO u) u + ((B (u + v)) (u + v) + E * (MI (u + v)) (u + v)) - ((B v) v + E * (MI v) v) - … -/ linarith [mul_nonneg (sub_nonneg.2 U) (sub_nonneg.2 b)]
  obtain ⟨D,d0,T⟩ : ∃ D≥0, ∀ u ∈ Pa, Fl u=(-1:ℝ)•u → alp k*MI u u ≤ lam k*MO u u+D*B u u := by
    refine ⟨|alp k| *1000+|lam k| *(16+|16*E+20000| *1000),by positivity,fun u h f => ?_⟩
    --> u : ↥(NS Cf);  h : u ∈ Pa;  f : Fl u = -1 • u
    --> ⊢ alp k * (MI u) u ≤ lam k * (MO u) u + (|alp k| * 1000 + |lam k| * (16 + |16 * E + 20000| * 1000)) * (B u) u
    have i := MIp u; have o := MOp u
    --> i : 0 ≤ (MI u) u;  o : 0 ≤ (MO u) u
    have a : MI u u ≤ 1000*B u u := by nlinarith [trip H h f,Be u]
    have b : MO u u ≤ 16*B u u+|16*E+20000| *(1000*B u u) := by grw [←a,←le_abs_self]; /-> ⊢ (MO u) u ≤ 16 * (B u) u + (16 * E + 20000) * (MI u) u -/ linarith [Abd H u,Be u]
    linarith [mul_le_mul (le_abs_self (alp k)) a i (abs_nonneg _),mul_le_mul (neg_le_abs (lam k)) b o (abs_nonneg _)]
  refine ⟨C+D,by positivity,fun u h => ?_⟩
  --> u : ↥(NS Cf);  h : u ∈ Pa
  --> ⊢ alp k * (MI u) u ≤ lam k * (MO u) u + δ * (MI u) u + (C + D) * ((MH u) u - E * (MI u) u)
  have p := Pa.add_mem h (Paf h); have q := Pa.sub_mem h (Paf h)
  --> p : u + Fl u ∈ Pa;  q : u - Fl u ∈ Pa
  have a := S _ p (by simp [Fl2,add_comm]); have b := T _ q (by rw [map_sub,Fl2]; /-> a : alp k * (MI (u + Fl u)) (u + Fl u) ≤ lam k * (MO (u + Fl u)) (u + Fl u) + δ * (MI (u + Fl u)) (u + Fl u) + C * (B (u + Fl u)) (u + Fl u)  ⊢ Fl u - u = -1 • (u - Fl u) -/ module)
  --> a : alp k * (MI (u + Fl u)) (u + Fl u) ≤ lam k * (MO (u + Fl u)) (u + Fl u) + δ * (MI (u + Fl u)) (u + Fl u) + C * (B (u + Fl u)) (u + Fl u)
  --> b : alp k * (MI (u - Fl u)) (u - Fl u) ≤ lam k * (MO (u - Fl u)) (u - Fl u) + D * (B (u - Fl u)) (u - Fl u)
  have R (B : MF) (h : B (Fl u) (Fl u) = B u u) : B u u = (B (u+Fl u) (u+Fl u)+B (u-Fl u) (u-Fl u))/4 := by simp [h]; /-> ⊢ (B u) u = ((B u) u + (B u) (Fl u) + ((B (Fl u)) u + (B u) u) + ((B u) u - (B u) (Fl u) - ((B (Fl u)) u - (B u) u))) / 4 -/ ring
  rw [Be,add_sub_cancel_right,R B (by have := MHf u; simp only [Be,MIf] at this; linarith),R MI (MIf _ _),R MO (MOf _)]
  --> ⊢ alp k * (((MI (u + Fl u)) (u + Fl u) + (MI (u - Fl u)) (u - Fl u)) / 4) ≤ lam k * (((MO (u + Fl u)) (u + Fl u) + (MO (u - Fl u)) (u - Fl u)) / 4) + δ * (((MI (u + Fl u)) (u + Fl u) + (MI (u - Fl u)) (u - Fl u)) / 4) + (C + D) * (((B (u + Fl u)) (u + Fl u) + (B (u - Fl u)) (u - Fl u)) / 4)
  linarith [mul_nonneg d0 (Bp _ p),mul_nonneg c0.le (Bp _ q),mul_nonneg hd.le (MIp (u-Fl u))]
lemma final : alp 0/lam 0 ≤ quantity ∧ quantity ≤ alp 1/lam 1 := by
  have St (ψ) (h : Mol.IsState ψ) : ∃ u : NS Cf, u.1=ψ ∧ u ∈ Pa ∧ MI u u=1 := ⟨⟨ψ,Nice.cs h.1 h.2.1⟩,rfl,(Pa_iff _).2 h.2.2.1,by simpa only [MI_eq,sq] using h.2.2.2⟩
  have bd : BddBelow (Mol.energy '' {ψ | Mol.IsState ψ}) := ⟨nuclearRepulsion nuclei-2000,by
    --> ⊢ nuclearRepulsion nuclei - 2000 ∈ lowerBounds (Mol.energy '' {ψ | Mol.IsState ψ})
    rintro _ ⟨ψ,h,rfl⟩; obtain ⟨u,rfl,-,n⟩ := St ψ h; rw [en_eq,n]; /-> u : ↥(NS Cf);  h : ↑u ∈ {ψ | Mol.IsState ψ};  n : (MI u) u = 1  ⊢ nuclearRepulsion nuclei - 2000 ≤ (MH u) u + nuclearRepulsion nuclei * 1 -/ linarith [Abd H u,MOp u]⟩
  have ne : (Mol.energy '' {ψ | Mol.IsState ψ}).Nonempty := by
    by_contra n
    --> n : ¬(Mol.energy '' {ψ | Mol.IsState ψ}).Nonempty  ⊢ False
    have := cutoff (Eu+1) (fun ψ h => (n ⟨_,ψ,h,rfl⟩).elim) _ (zty H (s:=9) (by simp)).1
    --> this : (Eu + 1) * (MI (zt 9)) (zt 9) ≤ (MH (zt 9)) (zt 9)
    rw [ztI H] at this; /-> this : (Eu + 1) * dt 9 9 ≤ (MH (zt 9)) (zt 9) -/ linarith [upper H,(F17 H).2.2.1]
  have P := cutoff (Mol.groundEnergy-nuclearRepulsion nuclei) fun ψ h => by rw [sub_add_cancel]; /-> ψ : (Fin 4 → Space) → ℝ;  h : Mol.IsState ψ  ⊢ Mol.groundEnergy ≤ Mol.energy ψ -/ exact csInf_le bd ⟨ψ,h,rfl⟩
  --> P : ∀ u ∈ Pa, (Mol.groundEnergy - nuclearRepulsion nuclei) * (MI u) u ≤ (MH u) u
  have K (k) (hk : k<2) (a : ℝ) (l : a<alp k) : ∃ ε>0, ∀ ψ, Mol.IsState ψ → Mol.energy ψ ≤ Mol.groundEnergy+ε → a ≤ lam k*mean (fun x => ∑ i, 1/‖x i-!₂[0,0,1.924]‖^2) ψ := by
    have d := half_pos (sub_pos.2 l)
    --> d : 0 < (alp k - a) / 2
    obtain ⟨C,c,h⟩ := key H hk _ P d
    --> C : ℝ;  c : C > 0
    --> h : ∀ u ∈ Pa, alp k * (MI u) u ≤ lam k * (MO u) u + (alp k - a) / 2 * (MI u) u + C * ((MH u) u - (Mol.groundEnergy - nuclearRepulsion nuclei) * (MI u) u)
    obtain ⟨ε,e,f⟩ := exists_pos_mul_lt d C
    --> ε : ℝ;  e : 0 < ε;  f : C * ε < (alp k - a) / 2
    refine ⟨ε,e,fun ψ s g => ?_⟩; obtain ⟨u,rfl,p,n⟩ := St ψ s
    --> u : ↥(NS Cf);  s : Mol.IsState ↑u;  g : Mol.energy ↑u ≤ Mol.groundEnergy + ε;  p : u ∈ Pa
    --> n : (MI u) u = 1  ⊢ a ≤ lam k * mean (fun x => ∑ i, 1 / ‖x i - !₂[0, 0, 1.924]‖ ^ 2) ↑u
    have := h u p; rw [en_eq] at g; rw [n] at g this; rw [mean_eq]; /-> g : (MH u) u + nuclearRepulsion nuclei * 1 ≤ Mol.groundEnergy + ε;  this : alp k * 1 ≤ lam k * (MO u) u + (alp k - a) / 2 * 1 + C * ((MH u) u - (Mol.groundEnergy - nuclearRepulsion nuclei) * 1)  ⊢ a ≤ lam k * (MO u) u -/ linarith [mul_le_mul_of_nonneg_left g c.le]
  obtain ⟨l0,l1,-⟩ := F19 H
  --> l0 : 0 < lam 0;  l1 : lam 1 < 0
  unfold quantity Particles.groundValue
  generalize hs : {a : ℝ | ∃ ε>0, ∀ ψ, Mol.IsState ψ → Mol.energy ψ ≤ Mol.groundEnergy+ε → a ≤ mean (fun x => ∑ i, 1/‖x i-!₂[0,0,1.924]‖^2) ψ}=s
  --> s : Set ℝ
  --> hs : {a | ∃ ε > 0, ∀ (ψ : (Fin 4 → Space) → ℝ), Mol.IsState ψ → Mol.energy ψ ≤ Mol.groundEnergy + ε → a ≤ mean (fun x => ∑ i, 1 / ‖x i - !₂[0, 0, 1.924]‖ ^ 2) ψ} = s
  --> ⊢ alp 0 / lam 0 ≤ sSup s ∧ sSup s ≤ alp 1 / lam 1
  have A (a) (h : a<alp 0/lam 0) : a ∈ s := by
    obtain ⟨ε,e,f⟩ := K 0 two_pos _ ((lt_div_iff₀' l0).1 h)
    --> ε : ℝ;  e : ε > 0
    --> f : ∀ (ψ : (Fin 4 → Space) → ℝ), Mol.IsState ψ → Mol.energy ψ ≤ Mol.groundEnergy + ε → lam 0 * a ≤ lam 0 * mean (fun x => ∑ i, 1 / ‖x i - !₂[0, 0, 1.924]‖ ^ 2) ψ
    rw [←hs]; /-> ⊢ a ∈ {a | ∃ ε > 0, ∀ (ψ : (Fin 4 → Space) → ℝ), Mol.IsState ψ → Mol.energy ψ ≤ Mol.groundEnergy + ε → a ≤ mean (fun x => ∑ i, 1 / ‖x i - !₂[0, 0, 1.924]‖ ^ 2) ψ} -/ exact ⟨ε,e,fun ψ a b => le_of_mul_le_mul_left (f ψ a b) l0⟩
  have B : ∀ a ∈ s, a ≤ alp 1/lam 1 := by
    rw [←hs]; rintro a ⟨ε,e,f⟩; rw [le_div_iff_of_neg l1]; refine le_of_forall_lt_imp_le_of_dense fun b h => ?_
    --> a ε : ℝ;  e : ε > 0
    --> f : ∀ (ψ : (Fin 4 → Space) → ℝ), Mol.IsState ψ → Mol.energy ψ ≤ Mol.groundEnergy + ε → a ≤ mean (fun x => ∑ i, 1 / ‖x i - !₂[0, 0, 1.924]‖ ^ 2) ψ
    --> b : ℝ;  h : b < alp 1  ⊢ b ≤ a * lam 1
    obtain ⟨η,n,g⟩ := K 1 one_lt_two b h
    --> η : ℝ;  n : η > 0
    --> g : ∀ (ψ : (Fin 4 → Space) → ℝ), Mol.IsState ψ → Mol.energy ψ ≤ Mol.groundEnergy + η → b ≤ lam 1 * mean (fun x => ∑ i, 1 / ‖x i - !₂[0, 0, 1.924]‖ ^ 2) ψ
    obtain ⟨_,⟨ψ,s,rfl⟩,l⟩ := exists_lt_of_csInf_lt ne (lt_min (lt_add_of_pos_right _ e) (lt_add_of_pos_right _ n))
    --> hs : {a | ∃ ε > 0, ∀ (ψ : (Fin 4 → Space) → ℝ), Mol.IsState ψ → Mol.energy ψ ≤ Mol.groundEnergy + ε → a ≤ mean (fun x => ∑ i, 1 / ‖x i - !₂[0, 0, 1.924]‖ ^ 2) ψ} = s✝
    --> A : ∀ a < alp 0 / lam 0, a ∈ s✝;  ψ : (Fin 4 → Space) → ℝ;  s : ψ ∈ {ψ | Mol.IsState ψ}
    --> l : Mol.energy ψ < min (sInf (Mol.energy '' {ψ | Mol.IsState ψ}) + ε) (sInf (Mol.energy '' {ψ | Mol.IsState ψ}) + η)
    nlinarith [f ψ s (lt_min_iff.1 l).1.le,g ψ s (lt_min_iff.1 l).2.le]
  exact ⟨le_of_forall_lt_imp_le_of_dense fun a h => le_csSup ⟨_,B⟩ (A a h),csSup_le ⟨_,A _ (sub_one_lt _)⟩ B⟩
end
end Z
theorem main : Facts → Claim (29.86403) ∧ ¬Claim (30.1881501) := by
  intro H
  --> H : Facts
  obtain ⟨a,b,c,d⟩ := Z.F19 H
  --> a : 0 < Numerics.lam 0;  b : Numerics.lam 1 < 0;  c : 29.86403 * Numerics.lam 0 ≤ Numerics.alp 0
  --> d : 30.18815 * Numerics.lam 1 ≤ Numerics.alp 1
  obtain ⟨l,u⟩ := Z.final H
  --> l : Numerics.alp 0 / Numerics.lam 0 ≤ quantity;  u : quantity ≤ Numerics.alp 1 / Numerics.lam 1
  refine ⟨((le_div_iff₀ a).2 c).trans l,fun h => ?_⟩
  --> h : Claim 30.1881501  ⊢ False
  have := (le_trans h u).trans ((div_le_iff_of_neg b).2 d)
  --> this : 30.1881501 ≤ 30.18815
  norm_num at this
```
